# The x²y² potential with sloping valleys: bounds proved in Lean

## Problem

I want a rigorous lower bound on the ground-state energy of a particle in a plane with the Hamiltonian H = −∂²/∂x² − ∂²/∂y² + x²y² − s√(x² + y²), in dimensionless units, with s = 0.25. At s = 0 this is the simplest model of a uniform Yang–Mills field, and of a membrane. For positive s the potential falls without limit along both axes, so a classical particle has no lowest energy, but a quantum particle still has one while s < 1. The known value, from my own diagonalisations in polar coordinates and on a square grid, is 0.8272948937.

Please give a proof that a person could check by hand, with a few explicit functions and constants and no large matrices, grids or long certificates, and get the tightest bound that such a proof can give.

## Result

The exact value is between 0.82729489367733695 and 0.82729489367735553. The bounds differ by 2.2e-14 of the upper one. The known value quoted above is only approximate. The proof may go beyond the method asked for, which alone could give a much weaker bound.

## The claim in Lean 4

```lean
import Mathlib

open MeasureTheory

abbrev Space := EuclideanSpace ℝ (Fin 2)

/-- How fast the potential falls along each axis. -/
noncomputable def tilt : ℝ := 0.25

/-- The square of the gradient of `ψ` at `x`. -/
noncomputable def gradSq (ψ : Space → ℝ) (x : Space) : ℝ :=
  ∑ k, fderiv ℝ ψ x (EuclideanSpace.single k 1) ^ 2

noncomputable def potential (x : Space) : ℝ :=
  x 0 ^ 2 * x 1 ^ 2 - tilt * ‖x‖

/-- Every state has energy at least `bound`. -/
def Claim (bound : ℝ) : Prop :=
  ∀ ψ : Space → ℝ, ContDiff ℝ (⊤ : ℕ∞) ψ → HasCompactSupport ψ →
    bound * ∫ x, ψ x ^ 2 ≤ ∫ x, (gradSq ψ x + potential x * ψ x ^ 2)
```

## Numerical facts

These assertions were checked in ball arithmetic. The proof assumes them, as the proposition `Facts` about exact real numbers, with their definitions in the namespace `Numerics`. A body of `...` stands for an array in the certificate.

```python
# H = -Laplacian + q - s r, where r = sqrt(x^2 + y^2) and q = x^2 y^2.
# The trial function is psi = P(r, q) / D^L, where D = 1 + alpha r^2 + beta q.
# This file finds the signs of two integrals:
#   t = 0 (Temple):    integral of (H - lower) psi * (H - rho) psi  < 0
#   t = 1 (Rayleigh):  integral of (H - upper) psi * psi            < 0
# Solution.lean proves that rho is below the second symmetric level, and everything else.
bits = 320

s = 0.25
lower = 0.82729489367733695
upper = 0.82729489367735553
rho = 2.24

# 1. The trial function. P(n, m) is the coefficient of r^n q^m.
alpha = 0.011827
beta = 0.0028765
L = 40
W = 27  # n + 2 m < W

@table(W + 8, W // 2 + 5)
def P(n: Nat, m: Nat) -> Real:
    # f(i, j, k) stands for the term r^i q^j / D^k of psi. It is the coefficient of r^n q^m in r^i q^j D^(L-k).
    def f(i: Nat, j: Nat, k: Nat) -> Real:
        a = (n - i) // 2
        b = m - j
        return choose(L - k, a + b) * choose(a + b, a) * alpha**a * beta**b if n == i + 2 * a and m == j + b else 0
    return 0 if W <= n + 2 * m or n == 1 else (
          f(0, 0, 28)                - 1.10632e+0 * f(0, 0, 38)   - 1.4406343e-1 * f(2, 0, 37) + 2.9528e-3 * f(3, 0, 38)
        - 8.96396e-3 * f(4, 0, 30)   + 8.5383e-3 * f(5, 0, 32)    - 8.06938e-3 * f(5, 0, 34)   + 5.32617e-4 * f(5, 0, 40)
        + 6.053075e-4 * f(6, 0, 30)  - 1.159032e-3 * f(6, 0, 31)  + 5.98536e-4 * f(6, 0, 38)   - 5.08723e-5 * f(7, 0, 39)
        + 1.317268e-5 * f(8, 0, 40)  - 8.27058e-7 * f(9, 0, 38)   - 3.77168e-8 * f(11, 0, 33)  + 5.0467e-12 * f(15, 0, 38)
        + 1.3591e-12 * f(16, 0, 35)  - 1.4247e-14 * f(19, 0, 38)  - 5.03536e-2 * f(0, 1, 35)   + 3.130171e-2 * f(0, 1, 39)
        + 2.21464e-4 * f(2, 1, 35)   + 1.44497e-4 * f(3, 1, 30)   - 2.53389e-8 * f(9, 1, 37)   - 9.65e-15 * f(16, 1, 37)
        - 1.5669e-16 * f(19, 1, 40)  - 2.25557e-5 * f(2, 2, 33)   - 1.00373e-8 * f(6, 2, 35)   - 3.98287e-6 * f(0, 3, 35)
        - 1.12473e-9 * f(5, 3, 33)   + 6.8004e-8 * f(0, 4, 40)    + 2.4121e-11 * f(4, 4, 39)   + 6.176e-16 * f(10, 4, 36)
        - 3.75e-16 * f(11, 4, 37)    + 6.207e-10 * f(0, 5, 35)    - 1.1405e-11 * f(0, 6, 38)   + 3.336e-15 * f(5, 6, 39)
        + 8.814e-18 * f(8, 6, 39)    - 1.1806e-14 * f(0, 7, 39)   - 2.036e-16 * f(4, 7, 40)    - 3.76e-20 * f(3, 8, 37))

# 2. The polynomials R and S with H psi = R / D^(L+2) and psi = S / D^(L+2).
def ge(n: Nat, i: Nat) -> Real:
    return 1 if i <= n else 0

def R0(n: Nat, m: Nat) -> Real:
    return (ge(m, 1) * P(n, m - 1) - s * ge(n, 1) * P(n - 1, m)
            - (n + 2) * (n + 2 + 8 * m) * P(n + 2, m) - ge(n, 2) * (2 * m + 2) * (2 * m + 1) * P(n - 2, m + 1))

def R1(n: Nat, m: Nat) -> Real:
    return (R0(n, m) + alpha * ge(n, 2) * R0(n - 2, m) + beta * ge(m, 1) * R0(n, m - 1)
            + L * (4 * alpha * (n + 4 * m + 1) * P(n, m) + 8 * beta * ge(m, 1) * (n + 2) * P(n + 2, m - 1)
                   + beta * ge(n, 2) * (8 * m + 2) * P(n - 2, m)))

def R(n: Nat, m: Nat) -> Real:
    return (R1(n, m) + alpha * ge(n, 2) * R1(n - 2, m) + beta * ge(m, 1) * R1(n, m - 1)
            - 4 * L * (L + 1) * (alpha**2 * ge(n, 2) * P(n - 2, m) + 4 * alpha * beta * ge(m, 1) * P(n, m - 1)
                                 + beta**2 * ge(n, 2) * ge(m, 1) * P(n - 2, m - 1)))

def S1(n: Nat, m: Nat) -> Real:
    return P(n, m) + alpha * ge(n, 2) * P(n - 2, m) + beta * ge(m, 1) * P(n, m - 1)

def S(n: Nat, m: Nat) -> Real:
    return S1(n, m) + alpha * ge(n, 2) * S1(n - 2, m) + beta * ge(m, 1) * S1(n, m - 1)

# Integrand t is the polynomial T(t) over D^(K+1).
K = 2 * L + 3

@table(2, W + 6, W // 2 + 4)
def left(t: Nat, n: Nat, m: Nat) -> Real:
    return R(n, m) - (lower if t == 0 else upper) * S(n, m)

@table(2, W + 6, W // 2 + 4)
def right(t: Nat, n: Nat, m: Nat) -> Real:
    return R(n, m) - rho * S(n, m) if t == 0 else S(n, m)

def T(t: Nat, n: Nat, m: Nat) -> Real:
    return sum(left(t, i, j) * right(t, n - i, m - j) if i <= n and j <= m and n - i + 2 * (m - j) < W + 6 else 0
               for j in range(W + 6) for i in range(W + 6 - 2 * j))

# 3. The moments, that is, the integrals of r^n q^m / D^(K+1). Integration by parts writes each as a combination
# of three positive integrals (e = 0, 1, 2) if n is even, and of three others if n is odd. We never evaluate those six.
steps = 90

# This takes the integrals of f, f r^2 / D and f (x^2 - y^2)^2 / D^2 from f = r^n q^(m+1) / D^(k+2) to
# f = r^n q^m / D^k, as in a continued fraction. The fourth output is that of f r^4 / D^2.
def step(n: Real, m: Real, k: Real, a: Real, b: Real, u: Real, output: Nat) -> Real:
    z = 4 * alpha**2 / beta
    p = n / 2 + 2 * m + 1
    u1 = (4 * u + z * ((2 * k + 2 - n / 2) * a - b)) / ((2 * m + 1) * (2 * k - p - n / 2))
    c1 = u1 + z * a
    b1 = ((4 - z) * b + (2 * k + 2) * c1 - (n / 2 + 1) * u1) / ((p + 1) * (2 * k - p + 1))
    a1 = (4 * a + (2 * k + 1) * b1 - c1) / (p * (2 * k - p))
    return a1 if output == 0 else b1 if output == 1 else u1 if output == 2 else c1

@table(2, 3, steps + 1, 4)
def chain(n: Nat, e: Nat, i: Nat, output: Nat) -> Real:
    return (1 if output == e else 0) if i == 0 else step(
        n, steps - i, K - 1 + 2 * (steps - i), chain(n, e, i - 1, 0), chain(n, e, i - 1, 1), chain(n, e, i - 1, 2), output)

# The moments (n + 2 i, 0), for n < 2 and i < 3, from the end of the chain.
def first(n: Real, a: Real, b: Real, c: Real, i: Nat) -> Real:
    p = 2 * real(K) - 3 - n / 2
    return (p * (p + 2) * a - (2 * p + 3) * b + c) / 4 if i == 0 else ((p + 1) * b - c) / (2 * alpha) if i == 1 else c / alpha**2

# The moment (n, m + 1) from x = (n, m) and y = (n + 2, m).
def timesq(n: Real, m: Real, x: Real, y: Real) -> Real:
    p = n / 2 + 2 * m + 1
    return (p * x - (K - p) * alpha * y) / ((2 * real(K) - p) * beta)

# The moment (n + 6, 0) from x = (n, 0), y = (n + 2, 0) and z = (n + 4, 0).
def timesr2(n: Real, x: Real, y: Real, z: Real) -> Real:
    u = timesq(n, 0, x, y)
    v = timesq(n + 2, 0, y, z)
    w = u + alpha * v - (real(K) - 1) * beta * timesq(n, 1, u, v)
    return (K * (n + 4) * z + 4 * (4 * real(K) - n - 6) * w) / (alpha * K * (2 * real(K) - n - 5))

@table(3, 2 * K - 2)
def radial(e: Nat, n: Nat) -> Real:
    return (first(n % 2, chain(n % 2, e, steps, 0), chain(n % 2, e, steps, 1), chain(n % 2, e, steps, 3), n // 2) if n < 6
            else timesr2(n - 6, radial(e, n - 6), radial(e, n - 4), radial(e, n - 2)))

@table(3, W + 6, 2 * W + 12)
def moment(e: Nat, m: Nat, n: Nat) -> Real:
    return (0 if 2 * W + 12 <= n + 2 * m else radial(e, n) if m == 0
            else timesq(n, m - 1, moment(e, m - 1, n), moment(e, m - 1, n + 2)))

# 4. The six coefficients of integral t.
@table(2, 2, 3)
def total(t: Nat, parity: Nat, e: Nat) -> Real:
    return sum(T(t, n, m) * moment(e, m, n) if n % 2 == parity else 0
               for m in range(2 * W + 12) for n in range(2 * W + 12 - 2 * m))

# The integral of r^start (r - centre)^(2 half) / D^(K+1) is nonnegative, which ties the odd moments to the even ones.
centre = 9.2
half = 12

def start(t: Nat) -> Nat:
    return 71 if t == 0 else 71

@table(2, 2, 3)
def square(t: Nat, parity: Nat, e: Nat) -> Real:
    return sum((-centre)**(2 * half - i) * choose(2 * half, i) * radial(e, start(t) + i) if (start(t) + i) % 2 == parity else 0
               for i in range(2 * half + 1))

def weight(t: Nat) -> Real:
    return abs(total(t, 0, 0) / square(t, 0, 0) + total(t, 1, 0) / square(t, 1, 0)) / 2

assert all(total(t, parity, e) + weight(t) * square(t, parity, e) < 0 for t in range(2) for parity in range(2) for e in range(3))
```

## Proof

Comments that start with `-->` or `/->` are Lean's own output: what is new in the first goal and its hypotheses before the next tactic, apart from very long entries. In them, … is a subterm that hasn't changed since that goal or hypothesis was last shown.

```lean
/-!
# The ground-state energy of `H = -Δ + x² y² - s r`

Temple's inequality and the variational principle, for the one trial function
`ψ = P(r, q) / (1 + α r² + β q) ^ L` of `numerics.py`, where `q = x² y²`.
Sections 1 to 4 hold for any trial function. Sections 5 to 8 show that `numerics.py` finds the signs
of the two integrals that they need. `solver/README.md` gives the same argument in prose.
-/

noncomputable section
namespace Hand
open MeasureTheory Real Set Filter
open scoped Topology

/-! ## 1. Calculus on the quadrant, in polar coordinates -/

/-- A function of `r` and `θ`. -/
abbrev Polar := ℝ → ℝ → ℝ

/-- `f` is continuous and `O((1 + r) ^ N)`. -/
structure Grows (N : ℤ) (f : Polar) : Prop where
  cont : Continuous fun p : ℝ × ℝ => f p.1 p.2
  bd : ∃ C, 0 ≤ C ∧ ∀ r θ, 0 ≤ r → |f r θ| ≤ C * (1 + r) ^ N

namespace Grows
variable {a b : ℤ} {f g : Polar}

lemma mono (h : Grows a f) (hab : a ≤ b) : Grows b f := by
  obtain ⟨C, h0, hC⟩ := h.bd
  --> C : ℝ;  h0 : 0 ≤ C;  hC : ∀ (r θ : ℝ), 0 ≤ r → |f r θ| ≤ C * (1 + r) ^ a
  exact ⟨h.cont, C, h0, fun r θ hr => (hC r θ hr).trans
    (mul_le_mul_of_nonneg_left (zpow_le_zpow_right₀ (by linarith) hab) h0)⟩

lemma const (c : ℝ) : Grows 0 fun _ _ => c := ⟨continuous_const, |c|, abs_nonneg c, by simp⟩

lemma radius : Grows 1 fun r _ => r :=
  ⟨continuous_fst, 1, zero_le_one, fun r _ hr => by simp [abs_of_nonneg hr]⟩

lemma sin : Grows 0 fun _ θ => Real.sin θ :=
  ⟨by fun_prop, 1, zero_le_one, fun _ θ _ => by simpa using abs_sin_le_one θ⟩

lemma cos : Grows 0 fun _ θ => Real.cos θ :=
  ⟨by fun_prop, 1, zero_le_one, fun _ θ _ => by simpa using abs_cos_le_one θ⟩

lemma add (hf : Grows a f) (hg : Grows b g) : Grows (max a b) fun r θ => f r θ + g r θ := by
  obtain ⟨C, hC0, hC⟩ := (hf.mono (le_max_left a b)).bd
  --> C : ℝ;  hC0 : 0 ≤ C;  hC : ∀ (r θ : ℝ), 0 ≤ r → |f r θ| ≤ C * (1 + r) ^ max a b
  obtain ⟨D, hD0, hD⟩ := (hg.mono (le_max_right a b)).bd
  --> D : ℝ;  hD0 : 0 ≤ D;  hD : ∀ (r θ : ℝ), 0 ≤ r → |g r θ| ≤ D * (1 + r) ^ max a b
  refine ⟨hf.cont.add hg.cont, C + D, by positivity, fun r θ hr => ?_⟩
  --> r θ : ℝ;  hr : 0 ≤ r  ⊢ |f r θ + g r θ| ≤ (C + D) * (1 + r) ^ max a b
  linarith [abs_add_le (f r θ) (g r θ), hC r θ hr, hD r θ hr]

lemma neg (hf : Grows a f) : Grows a fun r θ => -f r θ := ⟨hf.cont.neg, by simpa using hf.bd⟩

lemma sub (hf : Grows a f) (hg : Grows b g) : Grows (max a b) fun r θ => f r θ - g r θ := by
  simpa [sub_eq_add_neg] using hf.add hg.neg

lemma mul (hf : Grows a f) (hg : Grows b g) : Grows (a + b) fun r θ => f r θ * g r θ := by
  obtain ⟨C, hC0, hC⟩ := hf.bd
  --> C : ℝ;  hC0 : 0 ≤ C;  hC : ∀ (r θ : ℝ), 0 ≤ r → |f r θ| ≤ C * (1 + r) ^ a
  obtain ⟨D, hD0, hD⟩ := hg.bd
  --> D : ℝ;  hD0 : 0 ≤ D;  hD : ∀ (r θ : ℝ), 0 ≤ r → |g r θ| ≤ D * (1 + r) ^ b
  refine ⟨hf.cont.mul hg.cont, C * D, by positivity, fun r θ hr => ?_⟩
  --> r θ : ℝ;  hr : 0 ≤ r  ⊢ |f r θ * g r θ| ≤ C * D * (1 + r) ^ (a + b)
  rw [abs_mul, zpow_add₀ (by positivity), mul_mul_mul_comm]
  --> ⊢ |f r θ| * |g r θ| ≤ C * (1 + r) ^ a * (D * (1 + r) ^ b)
  exact mul_le_mul (hC r θ hr) (hD r θ hr) (abs_nonneg _) (by positivity)

lemma pow (n : ℕ) (hf : Grows a f) : Grows (a * n) fun r θ => f r θ ^ n := by
  induction n with
  --> ⊢ Grows (a * ↑0) fun r θ => f r θ ^ 0
  | zero => simpa using const 1
  --> ih : Grows (a * ↑n) fun r θ => f r θ ^ n  ⊢ Grows (a * ↑(n + 1)) fun r θ => f r θ ^ (n + 1)
  | succ n ih => simpa [pow_succ, mul_add] using ih.mul hf

lemma of_le (hg : Grows a g) (hc : Continuous fun p : ℝ × ℝ => f p.1 p.2)
    (h : ∀ r θ, |f r θ| ≤ g r θ) : Grows a f := by
  obtain ⟨C, h0, hC⟩ := hg.bd
  --> C : ℝ;  h0 : 0 ≤ C;  hC : ∀ (r θ : ℝ), 0 ≤ r → |g r θ| ≤ C * (1 + r) ^ a
  exact ⟨hc, C, h0, fun r θ hr => (h r θ).trans ((le_abs_self _).trans (hC r θ hr))⟩

lemma abs (hf : Grows a f) : Grows a fun r θ => |f r θ| := ⟨hf.cont.abs, by simpa using hf.bd⟩

lemma slice (hf : Grows a f) (r : ℝ) : Continuous fun θ => f r θ :=
  hf.cont.comp (Continuous.prodMk_right r)

end Grows

/-- Counts the powers of `r` in an expression. -/
syntax "count" : tactic
macro_rules | `(tactic| count) => `(tactic| with_reducible first
  | assumption | exact Grows.const _ | exact Grows.radius | exact Grows.sin | exact Grows.cos
  | (apply Grows.add; count; count) | (apply Grows.sub; count; count)
  | (apply Grows.mul; count; count) | (apply Grows.pow; count) | (apply Grows.neg; count)
  | (apply Grows.abs; count))
macro "grows" : tactic => `(tactic| (apply Grows.mono; count; first | decide | omega))

def quadrant : Measure (ℝ × ℝ) := (volume.restrict (Ioi 0)).prod (volume.restrict (Ioc 0 (π / 2)))

/-- The integral over the quadrant with respect to `dr dθ`. -/
def J (f : Polar) : ℝ := ∫ p, f p.1 p.2 ∂quadrant

/-- The integral over a quarter circle. -/
def arc (f : ℝ → ℝ) : ℝ := ∫ θ in 0..π / 2, f θ

lemma ae_pos : ∀ᵐ p ∂quadrant, 0 < p.1 :=
  Measure.quasiMeasurePreserving_fst.ae (ae_restrict_mem measurableSet_Ioi)

lemma integrable_majorant (C : ℝ) :
    Integrable (fun p : ℝ × ℝ => C * (1 + p.1) ^ (-2 : ℤ)) quadrant := by
  refine Integrable.const_mul (Integrable.comp_fst (f := fun r : ℝ => (1 + r) ^ (-2 : ℤ)) ?_ _) C
  --> ⊢ Integrable (fun r => (1 + r) ^ (-2)) (volume.restrict (Ioi 0))
  refine integrable_inv_one_add_sq.restrict.mono' (Measurable.aestronglyMeasurable (by fun_prop)) ?_
  --> ⊢ ∀ᵐ (a : ℝ) ∂volume.restrict (Ioi 0), ‖(1 + a) ^ (-2)‖ ≤ (1 + a ^ 2)⁻¹
  filter_upwards [ae_restrict_mem measurableSet_Ioi] with r (hr : 0 < r)
  --> r : ℝ;  hr : 0 < r  ⊢ ‖(1 + r) ^ (-2)‖ ≤ (1 + r ^ 2)⁻¹
  rw [norm_of_nonneg (by positivity), zpow_neg, zpow_ofNat]
  --> ⊢ ((1 + r) ^ 2)⁻¹ ≤ (1 + r ^ 2)⁻¹
  exact inv_anti₀ (by positivity) (by nlinarith)

section
variable {f g f' : Polar} {N N' : ℤ}

lemma Grows.integrable (h : Grows (-2) f) : Integrable (fun p : ℝ × ℝ => f p.1 p.2) quadrant := by
  obtain ⟨C, -, hC⟩ := h.bd
  --> C : ℝ;  hC : ∀ (r θ : ℝ), 0 ≤ r → |f r θ| ≤ C * (1 + r) ^ (-2)
  exact (integrable_majorant C).mono' h.cont.aestronglyMeasurable
    (ae_pos.mono fun p hp => hC _ _ hp.le)

lemma J_congr (h : ∀ r θ, 0 < r → f r θ = g r θ) : J f = J g :=
  integral_congr_ae (ae_pos.mono fun _ hp => h _ _ hp)

lemma J_nonneg (h : ∀ r θ, 0 < r → 0 ≤ f r θ) : 0 ≤ J f :=
  integral_nonneg_of_ae (ae_pos.mono fun _ hp => h _ _ hp)

lemma J_eq (h : Grows (-2) f) : J f = ∫ r in Ioi 0, arc (f r) := by
  simp only [arc, intervalIntegral.integral_of_le pi_div_two_pos.le]
  --> ⊢ J f = ∫ (r : ℝ) in Ioi 0, ∫ (θ : ℝ) in Ioc 0 (π / 2), f r θ ∂volume
  exact integral_prod _ h.integrable

lemma Grows.arc_integrable (h : Grows (-2) f) : IntegrableOn (fun r => arc (f r)) (Ioi 0) := by
  simp only [arc, intervalIntegral.integral_of_le pi_div_two_pos.le]
  --> ⊢ IntegrableOn (fun r => ∫ (θ : ℝ) in Ioc 0 (π / 2), f r θ ∂volume) (Ioi 0) volume
  exact h.integrable.integral_prod_left

lemma Grows.arc_cont (h : Grows N f) : Continuous fun r => arc (f r) :=
  intervalIntegral.continuous_parametric_intervalIntegral_of_continuous' h.cont _ _

lemma Grows.arc_tendsto (h : Grows (-1) f) : Tendsto (fun r => arc (f r)) atTop (𝓝 0) := by
  obtain ⟨C, -, hC⟩ := h.bd
  --> C : ℝ;  hC : ∀ (r θ : ℝ), 0 ≤ r → |f r θ| ≤ C * (1 + r) ^ (-1)
  have : Tendsto (fun r : ℝ => C * (1 + r) ^ (-1 : ℤ) * |π / 2 - 0|) atTop (𝓝 0) := by
    simpa using (((tendsto_atTop_add_const_left atTop (1 : ℝ)
      tendsto_id).inv_tendsto_atTop).const_mul C).mul_const |π / 2 - 0|
  refine squeeze_zero_norm' ?_ this
  --> ⊢ ∀ᶠ (n : ℝ) in atTop, ‖arc (f n)‖ ≤ C * (1 + n) ^ (-1) * |π / 2 - 0|
  filter_upwards [eventually_ge_atTop 0] with r hr
  --> r : ℝ;  hr : 0 ≤ r  ⊢ ‖arc (f r)‖ ≤ C * (1 + r) ^ (-1) * |π / 2 - 0|
  exact intervalIntegral.norm_integral_le_of_norm_le_const fun θ _ => hC r θ hr

lemma arc_deriv (h : Grows N f) (h' : Grows N' f')
    (hd : ∀ r θ, HasDerivAt (fun r => f r θ) (f' r θ) r) (r : ℝ) :
    HasDerivAt (fun r => arc (f r)) (arc (f' r)) r := by
  obtain ⟨C, hC⟩ := ((isCompact_closedBall r 1).prod
    (isCompact_uIcc (a := 0) (b := π / 2))).exists_bound_of_continuousOn h'.cont.continuousOn
  --> C : ℝ;  hC : ∀ x ∈ Metric.closedBall r 1 ×ˢ uIcc 0 (π / 2), ‖f' x.1 x.2‖ ≤ C
  exact (intervalIntegral.hasDerivAt_integral_of_dominated_loc_of_deriv_le (bound := fun _ => C)
    (Metric.closedBall_mem_nhds r one_pos) (.of_forall fun r => (h.slice r).aestronglyMeasurable)
    ((h.slice r).intervalIntegrable _ _) (h'.slice r).aestronglyMeasurable
    (.of_forall fun θ hθ x hx => hC (x, θ) ⟨hx, uIoc_subset_uIcc hθ⟩) intervalIntegrable_const
    (.of_forall fun θ _ x _ => hd x θ)).2

lemma J_pos (h : Grows (-2) f) (h0 : ∀ r θ, 0 < r → θ ∈ Ioo 0 (π / 2) → 0 < f r θ) : 0 < J f := by
  have hp : ∀ r ∈ Ioi 0, 0 < arc (f r) := fun r hr =>
    intervalIntegral.intervalIntegral_pos_of_pos_on ((h.slice r).intervalIntegrable _ _)
      (fun θ => h0 r θ hr) pi_div_two_pos
  rw [J_eq h, setIntegral_pos_iff_support_of_nonneg_ae
    ((ae_restrict_mem measurableSet_Ioi).mono fun r hr => (hp r hr).le) h.arc_integrable,
    inter_eq_right.2 fun r hr => Function.mem_support.2 (hp r hr).ne']
  --> ⊢ 0 < volume (Ioi 0)
  simp

/-- `f` decays, and its integral over the quadrant is `x`. -/
def HasJ (f : Polar) (x : ℝ) : Prop := Grows (-2) f ∧ J f = x

lemma hasJ (f : Polar) (h : Grows (-2) f := by grows) : HasJ f (J f) := ⟨h, rfl⟩

variable {x y : ℝ}

/-- Adds a multiple of one integral to another. -/
lemma HasJ.add (hf : HasJ f x) (c : ℝ) (hg : HasJ g y) :
    HasJ (fun r θ => f r θ + c * g r θ) (x + c * y) := by
  obtain ⟨hf, rfl⟩ := hf
  --> hf : Grows (-2) f  ⊢ HasJ (fun r θ => f r θ + c * g r θ) (J f + c * y)
  obtain ⟨hg, rfl⟩ := hg
  --> hg : Grows (-2) g  ⊢ HasJ (fun r θ => f r θ + c * g r θ) (J f + c * J g)
  refine ⟨by grows, ?_⟩
  --> ⊢ (J fun r θ => f r θ + c * g r θ) = J f + c * J g
  simp only [J, integral_add hf.integrable (hg.integrable.const_mul c), integral_const_mul]

lemma HasJ.nonneg (hf : HasJ f x) (h : ∀ r θ, 0 < r → 0 ≤ f r θ) : 0 ≤ x := hf.2 ▸ J_nonneg h

lemma HasJ.eq (hf : HasJ f x) (hg : HasJ g y) (h : ∀ r θ, 0 < r → f r θ = g r θ) : x = y :=
  hf.2 ▸ hg.2 ▸ J_congr h

/-- A radial derivative integrates to zero. -/
lemma hasJ_dr (hd : ∀ r θ, HasDerivAt (fun r => f r θ) (f' r θ) r) (h0 : ∀ θ, f 0 θ = 0)
    (h : Grows (-1) f) (h' : Grows (-2) f') : HasJ f' 0 := by
  refine ⟨h', ?_⟩
  --> ⊢ J f' = 0
  rw [J_eq h', integral_Ioi_of_hasDerivAt_of_tendsto' (fun r _ => arc_deriv h h' hd r)
    h'.arc_integrable h.arc_tendsto]
  --> ⊢ 0 - arc (f 0) = 0
  simp [arc, h0]

/-- So does an angular derivative. -/
lemma hasJ_dθ (hd : ∀ r θ, HasDerivAt (fun θ => f r θ) (f' r θ) θ)
    (h0 : ∀ r, f r (π / 2) = f r 0) (h' : Grows (-2) f') : HasJ f' 0 := by
  have (r : ℝ) : arc (f' r) = 0 := by
    rw [arc, intervalIntegral.integral_eq_sub_of_hasDerivAt (fun θ _ => hd r θ)
      ((h'.slice r).intervalIntegrable _ _), h0, sub_self]
  exact ⟨h', by simp [J_eq h', this]⟩

end

/-- `x² y² = r⁴ t(θ)`. -/
def t (θ : ℝ) : ℝ := cos θ ^ 2 * sin θ ^ 2
def t' (θ : ℝ) : ℝ := 2 * cos θ * sin θ * (cos θ ^ 2 - sin θ ^ 2)

lemma t_nonneg (θ : ℝ) : 0 ≤ t θ := by unfold t; /-> ⊢ 0 ≤ cos θ ^ 2 * sin θ ^ 2 -/ positivity
@[fun_prop] lemma t_cont : Continuous t := by unfold t; /-> ⊢ Continuous fun θ => cos θ ^ 2 * sin θ ^ 2 -/ fun_prop
@[fun_prop] lemma t'_cont : Continuous t' := by unfold t'; /-> ⊢ Continuous fun θ => 2 * cos θ * sin θ * (cos θ ^ 2 - sin θ ^ 2) -/ fun_prop
lemma grows_t : Grows 0 fun _ θ => t θ := by unfold t; /-> ⊢ Grows 0 fun x θ => cos θ ^ 2 * sin θ ^ 2 -/ grows
lemma grows_t' : Grows 0 fun _ θ => t' θ := by unfold t'; /-> ⊢ Grows 0 fun x θ => 2 * cos θ * sin θ * (cos θ ^ 2 - sin θ ^ 2) -/ grows
macro_rules | `(tactic| count) => `(tactic| with_reducible first | exact grows_t | exact grows_t')

lemma t_deriv (θ : ℝ) : HasDerivAt t (t' θ) θ :=
  (((hasDerivAt_cos θ).fun_pow 2).fun_mul ((hasDerivAt_sin θ).fun_pow 2)).congr_deriv
    (by simp [t']; /-> ⊢ -(2 * cos θ * sin θ * sin θ ^ 2) + cos θ ^ 2 * (2 * sin θ * cos θ) = 2 * cos θ * sin θ * (cos θ ^ 2 - sin θ ^ 2) -/ ring)

lemma t'_deriv (θ : ℝ) : HasDerivAt t' (2 - 16 * t θ) θ := by
  have hc := hasDerivAt_cos θ
  --> hc : HasDerivAt cos (-sin θ) θ
  have hs := hasDerivAt_sin θ
  --> hs : HasDerivAt sin (cos θ) θ
  refine (((hc.const_mul 2).fun_mul hs).fun_mul ((hc.fun_pow 2).fun_sub (hs.fun_pow 2))).congr_deriv ?_
  --> ⊢ (2 * -sin θ * sin θ + 2 * cos θ * cos θ) * (cos θ ^ 2 - sin θ ^ 2) + 2 * cos θ * sin θ * (↑2 * cos θ ^ (2 - 1) * -sin θ - ↑2 * sin θ ^ (2 - 1) * cos θ) = 2 - 16 * t θ
  simp [t]
  --> ⊢ (-(2 * sin θ * sin θ) + 2 * cos θ * cos θ) * (cos θ ^ 2 - sin θ ^ 2) + 2 * cos θ * sin θ * (-(2 * cos θ * sin θ) - 2 * sin θ * cos θ) = 2 - 16 * (cos θ ^ 2 * sin θ ^ 2)
  linear_combination 2 * (sin θ ^ 2 + cos θ ^ 2 + 1) * sin_sq_add_cos_sq θ

lemma t'_sq (θ : ℝ) : t' θ ^ 2 = 4 * t θ * (1 - 4 * t θ) := by
  unfold t t'
  --> ⊢ (2 * cos θ * sin θ * (cos θ ^ 2 - sin θ ^ 2)) ^ 2 = 4 * (cos θ ^ 2 * sin θ ^ 2) * (1 - 4 * (cos θ ^ 2 * sin θ ^ 2))
  linear_combination 4 * cos θ ^ 2 * sin θ ^ 2 * (sin θ ^ 2 + cos θ ^ 2 + 1) * sin_sq_add_cos_sq θ

/-- A decaying wave function `f`, with the radial and tangential components `a` and `b` of its gradient. -/
structure State where
  (f a b : Polar)
  (gf : Grows (-5) f) (ga : Grows (-5) a) (gb : Grows (-5) b)
  dr : ∀ r θ, HasDerivAt (fun r => f r θ) (a r θ) r
  dθ : ∀ r θ, HasDerivAt (fun θ => f r θ) (r * b r θ) θ

macro_rules | `(tactic| count) => `(tactic| with_reducible first
  | exact State.gf _ | exact State.ga _ | exact State.gb _)

/-- The state extends to one that a quarter turn leaves unchanged. -/
def State.Symm (u : State) : Prop := ∀ r, u.f r (π / 2) = u.f r 0

def State.add (u : State) (c : ℝ) (v : State) : State where
  f r θ := u.f r θ + c * v.f r θ
  a r θ := u.a r θ + c * v.a r θ
  b r θ := u.b r θ + c * v.b r θ
  gf := by grows
  ga := by grows
  gb := by grows
  dr r θ := (u.dr r θ).add ((v.dr r θ).const_mul c)
  dθ r θ := ((u.dθ r θ).add ((v.dθ r θ).const_mul c)).congr_deriv (by ring)

def density (s E : ℝ) (f a b : Polar) : Polar := fun r θ =>
  r * (a r θ ^ 2 + b r θ ^ 2 + (r ^ 4 * t θ - s * r - E) * f r θ ^ 2)

/-- The quadratic form of `H - E` on the quadrant. -/
def Q (s E : ℝ) (u : State) : ℝ := J (density s E u.f u.a u.b)

lemma hasJ_Q (s E : ℝ) (u : State) : HasJ (density s E u.f u.a u.b) (Q s E u) :=
  ⟨by unfold density; grows, rfl⟩

/-! ## 2. One linear constraint lifts the energy of a symmetric state above `ρ` -/

def HasArc (f : ℝ → ℝ) (x : ℝ) : Prop := Continuous f ∧ arc f = x

lemma hasArc (f : ℝ → ℝ) (h : Continuous f := by fun_prop) : HasArc f (arc f) := ⟨h, rfl⟩

lemma hasArc_one : HasArc (fun _ => 1) (π / 2) := ⟨continuous_const, by simp [arc]⟩

section
variable {f g a b : ℝ → ℝ} {x y r m m' : ℝ}

lemma HasArc.add (hf : HasArc f x) (c : ℝ) (hg : HasArc g y) :
    HasArc (fun θ => f θ + c * g θ) (x + c * y) := by
  obtain ⟨hf, rfl⟩ := hf
  --> hf : Continuous f  ⊢ HasArc (fun θ => f θ + c * g θ) (arc f + c * y)
  obtain ⟨hg, rfl⟩ := hg
  --> hg : Continuous g  ⊢ HasArc (fun θ => f θ + c * g θ) (arc f + c * arc g)
  refine ⟨by fun_prop, ?_⟩
  --> ⊢ (arc fun θ => f θ + c * g θ) = arc f + c * arc g
  rw [arc, intervalIntegral.integral_add (hf.intervalIntegrable _ _)
    ((hg.intervalIntegrable _ _).const_mul c), intervalIntegral.integral_const_mul]
  --> ⊢ (∫ (x : ℝ) in 0..π / 2, f x) + c * ∫ (x : ℝ) in 0..π / 2, g x = arc f + c * arc g
  rfl

lemma HasArc.nonneg (hf : HasArc f x) (h : ∀ θ, 0 ≤ f θ) : 0 ≤ x :=
  hf.2 ▸ intervalIntegral.integral_nonneg pi_div_two_pos.le fun θ _ => h θ

lemma parseval (hf : Continuous f) :
    HasSum (fun n => ‖fourierCoeffOn pi_div_two_pos (fun θ => (f θ : ℂ)) n‖ ^ 2)
      ((π / 2)⁻¹ * arc fun θ => f θ ^ 2) := by
  have hc : Continuous fun θ => (f θ : ℂ) := by fun_prop
  simpa [arc] using hasSum_sq_fourierCoeffOn pi_div_two_pos
    ((memLp_two_iff_integrable_sq_norm hc.aestronglyMeasurable).2 (hc.norm.pow 2).integrableOn_Ioc)

/-- Wirtinger's inequality for the period `π / 2`. -/
lemma wirtinger (hf : HasArc f (π / 2 * m)) (hb : Continuous b)
    (hd : ∀ θ, HasDerivAt f (r * b θ) θ) (hp : f (π / 2) = f 0) :
    16 * ((arc fun θ => f θ ^ 2) - π / 2 * m ^ 2) ≤ r ^ 2 * arc fun θ => b θ ^ 2 := by
  have hπ := pi_pos
  --> hπ : 0 < π
  have hg : Continuous fun θ => r * b θ := by fun_prop
  have key := hasSum_le ?_ (((parseval hf.1).sub (hasSum_ite_eq (0 : ℤ) (m ^ 2))).mul_left 16)
    (parseval hg)
  --> key : 16 * (((π / 2)⁻¹ * arc fun θ => f θ ^ 2) - m ^ 2) ≤ (π / 2)⁻¹ * arc fun θ => (r * b θ) ^ 2
  · have := mul_le_mul_of_nonneg_left key pi_div_two_pos.le
    --> this : π / 2 * (16 * (((π / 2)⁻¹ * arc fun θ => f θ ^ 2) - m ^ 2)) ≤ π / 2 * ((π / 2)⁻¹ * arc fun θ => (r * b θ) ^ 2)
    simp only [arc, mul_pow, intervalIntegral.integral_const_mul] at this ⊢
    --> this : π / 2 * (16 * (((π / 2)⁻¹ * ∫ (θ : ℝ) in 0..π / 2, f θ ^ 2) - m ^ 2)) ≤ π / 2 * ((π / 2)⁻¹ * (r ^ 2 * ∫ (x : ℝ) in 0..π / 2, b x ^ 2))
    --> ⊢ 16 * ((∫ (θ : ℝ) in 0..π / 2, f θ ^ 2) - π / 2 * m ^ 2) ≤ r ^ 2 * ∫ (θ : ℝ) in 0..π / 2, b θ ^ 2
    refine le_trans (le_of_eq ?_) (this.trans (le_of_eq ?_)) <;> field_simp
  --> ⊢ ∀ (i : ℤ), 16 * (‖fourierCoeffOn pi_div_two_pos (fun θ => ↑(f θ)) i‖ ^ 2 - if i = 0 then m ^ 2 else 0) ≤ ‖fourierCoeffOn pi_div_two_pos (fun θ => ↑(r * b θ)) i‖ ^ 2
  intro n
  --> n : ℤ
  --> ⊢ 16 * (‖fourierCoeffOn pi_div_two_pos (fun θ => ↑(f θ)) n‖ ^ 2 - if n = 0 then m ^ 2 else 0) ≤ ‖fourierCoeffOn pi_div_two_pos (fun θ => ↑(r * b θ)) n‖ ^ 2
  by_cases hn : n = 0
  --> hn : n = 0
  · have : fourierCoeffOn pi_div_two_pos (fun θ => (f θ : ℂ)) 0 = m := by
      have h := hf.2
      --> h : arc f = π / 2 * m
      rw [arc] at h
      --> h : ∫ (θ : ℝ) in 0..π / 2, f θ = π / 2 * m
      simp [fourierCoeffOn_eq_integral, intervalIntegral.integral_ofReal, h]
      --> ⊢ 2 / ↑π * (↑π / 2 * ↑m) = ↑m
      field_simp
    simp [hn, this]
  --> hn : ¬n = 0
  · rw [fourierCoeffOn_of_hasDerivAt pi_div_two_pos hn (fun θ _ => (hd θ).ofReal_comp)
      (Continuous.intervalIntegrable (by fun_prop) _ _)]
    --> ⊢ 16 * (‖1 / (-2 * ↑π * Complex.I * ↑n) * ((fourier (-n)) ↑0 * (↑(f (π / 2)) - ↑(f 0)) - (↑(π / 2) - ↑0) * …)‖ ^ 2 - if n = 0 then m ^ 2 else 0) ≤ ‖fourierCoeffOn pi_div_two_pos (fun θ => ↑(r * b θ)) n‖ ^ 2
    generalize fourierCoeffOn pi_div_two_pos (fun θ => ((r * b θ : ℝ) : ℂ)) n = z
    --> z : ℂ
    --> ⊢ 16 * (‖1 / (-2 * ↑π * Complex.I * ↑n) * (… - (↑(π / 2) - ↑0) * z)‖ ^ 2 - if n = 0 then m ^ 2 else 0) ≤ ‖z‖ ^ 2
    have h1 : (1 : ℝ) ≤ |(n : ℝ)| := by exact_mod_cast Int.one_le_abs hn
    simp [hn, hp, abs_of_pos hπ]
    --> ⊢ 16 * (|↑n|⁻¹ * (π⁻¹ * 2⁻¹) * (π / 2 * ‖z‖)) ^ 2 ≤ ‖z‖ ^ 2
    field_simp
    --> ⊢ 16 * ‖z‖ ^ 2 ≤ |↑n| ^ 2 * 2 ^ 4 * ‖z‖ ^ 2
    nlinarith [sq_nonneg ‖z‖, one_le_pow₀ (n := 2) h1]

lemma variance_nonneg (hf : HasArc f (π / 2 * m)) : 0 ≤ (arc fun θ => f θ ^ 2) - π / 2 * m ^ 2 := by
  have := hf.1
  --> this : Continuous f
  linarith [(((hasArc fun θ => f θ ^ 2).add (-2 * m) hf).add (m ^ 2) hasArc_one).nonneg
    fun θ => by linarith [sq_nonneg (f θ - m)]]

/-- The zero-point energy across the valleys, from comparison with `exp (-x² y² / 2 r)`. -/
lemma zero_point (hf : Continuous f) (hb : Continuous b) (hd : ∀ θ, HasDerivAt f (r * b θ) θ) :
    r * (arc fun θ => f θ ^ 2) ≤
      (arc fun θ => b θ ^ 2) + r * (8 + r ^ 3) * arc fun θ => t θ * f θ ^ 2 := by
  have h : HasArc (fun θ => (2 - 16 * t θ) * f θ ^ 2 + 2 * t' θ * f θ * r * b θ) 0 := by
    refine ⟨by fun_prop, ?_⟩
    --> ⊢ (arc fun θ => (2 - 16 * t θ) * f θ ^ 2 + 2 * t' θ * f θ * r * b θ) = 0
    rw [arc, intervalIntegral.integral_eq_sub_of_hasDerivAt (f := fun θ => t' θ * f θ ^ 2)
      (fun θ _ => ((t'_deriv θ).fun_mul ((hd θ).fun_pow 2)).congr_deriv (by simp; /-> θ : ℝ;  x✝ : θ ∈ uIcc 0 (π / 2)  ⊢ t' θ * (2 * f θ * (r * b θ)) = 2 * t' θ * f θ * r * b θ -/ ring))
      (Continuous.intervalIntegrable (by fun_prop) _ _)]
    --> ⊢ t' (π / 2) * f (π / 2) ^ 2 - t' 0 * f 0 ^ 2 = 0
    simp [t']
  have := ((((hasArc fun θ => b θ ^ 2).add (r / 2) h).add (-r) (hasArc fun θ => f θ ^ 2)).add
    (r * (8 + r ^ 3)) (hasArc fun θ => t θ * f θ ^ 2)).nonneg fun θ => by
      --> θ : ℝ
      --> ⊢ 0 ≤ b θ ^ 2 + r / 2 * ((2 - 16 * t θ) * f θ ^ 2 + 2 * t' θ * f θ * r * b θ) + -r * f θ ^ 2 + r * (8 + r ^ 3) * (t θ * f θ ^ 2)
      linear_combination sq_nonneg (b θ + r ^ 2 / 2 * t' θ * f θ) +
        sq_nonneg (2 * r ^ 2 * t θ * f θ) + r ^ 4 / 4 * f θ ^ 2 * t'_sq θ
  --> this : 0 ≤ ((arc fun θ => b θ ^ 2) + r / 2 * 0 + -r * arc fun θ => f θ ^ 2) + r * (8 + r ^ 3) * arc fun θ => t θ * f θ ^ 2
  linarith

/-- The energy on one circle, in terms of the mean `m` and the variance. -/
lemma circle_bound (hr : 0 < r) (hf : HasArc f (π / 2 * m)) (ha : HasArc a (π / 2 * m'))
    (hb : Continuous b) (hd : ∀ θ, HasDerivAt f (r * b θ) θ) (hp : f (π / 2) = f 0) (s ρ x y : ℝ) :
    r * (π / 2 * ((r ^ 4 / (8 + r ^ 3) - s * r - ρ - x ^ 2) * m ^ 2 - 2 * x * m * m') +
      (r ^ 4 / (8 + r ^ 3) + 128 / (r ^ 2 * (8 + r ^ 3)) - s * r - ρ - y ^ 2) *
        ((arc fun θ => f θ ^ 2) - π / 2 * m ^ 2) -
      y * ((arc fun θ => 2 * f θ * a θ) - π * m * m')) ≤
    arc fun θ => r * (a θ ^ 2 + b θ ^ 2 + (r ^ 4 * t θ - s * r - ρ) * f θ ^ 2) := by
  have cf := hf.1
  --> cf : Continuous f
  have ca := ha.1
  --> ca : Continuous a
  have h1 := mul_le_mul_of_nonneg_left (zero_point cf hb hd)
    (by positivity : 0 ≤ r ^ 4 / (8 + r ^ 3))
  --> h1 : r ^ 4 / (8 + r ^ 3) * (r * arc fun θ => f θ ^ 2) ≤ r ^ 4 / (8 + r ^ 3) * ((arc fun θ => b θ ^ 2) + r * (8 + r ^ 3) * arc fun θ => t θ * f θ ^ 2)
  have h2 := mul_le_mul_of_nonneg_left (wirtinger hf hb hd hp)
    (by positivity : 0 ≤ 8 / (r * (8 + r ^ 3)))
  --> h2 : 8 / (r * (8 + r ^ 3)) * (16 * ((arc fun θ => f θ ^ 2) - π / 2 * m ^ 2)) ≤ 8 / (r * (8 + r ^ 3)) * (r ^ 2 * arc fun θ => b θ ^ 2)
  have h3 := ((((((((hasArc fun θ =>
    r * (a θ ^ 2 + b θ ^ 2 + (r ^ 4 * t θ - s * r - ρ) * f θ ^ 2)).add
    (-r) (hasArc fun θ => b θ ^ 2)).add (-r ^ 5) (hasArc fun θ => t θ * f θ ^ 2)).add
    (r * (s * r + ρ + y ^ 2)) (hasArc fun θ => f θ ^ 2)).add
    (r * y) (hasArc fun θ => 2 * f θ * a θ)).add (2 * r * (x - y) * m) ha).add
    (2 * r * y * (x - y) * m) hf).add (r * ((x - y) * m) ^ 2) hasArc_one).nonneg fun θ => by
      --> θ : ℝ
      --> ⊢ 0 ≤ … + -r * b θ ^ 2 + -r ^ 5 * (t θ * f θ ^ 2) + r * (s * r + ρ + y ^ 2) * f θ ^ 2 + r * y * (2 * f θ * a θ) + 2 * r * (x - y) * m * a θ + 2 * r * y * (x - y) * m * f θ + r * ((x - y) * m) ^ 2 * 1
      linear_combination r * sq_nonneg (a θ + y * f θ + (x - y) * m)
  --> h3 : 0 ≤ (((((arc fun θ => r * (a θ ^ 2 + b θ ^ 2 + (r ^ 4 * t θ - s * r - ρ) * f θ ^ 2)) + -r * arc fun θ => b θ ^ 2) + -r ^ 5 * arc fun θ => t θ * f θ ^ 2) + r * (s * r + ρ + y ^ 2) * arc fun θ => f θ ^ 2) + r * y * arc fun θ => 2 * f θ * a θ) + 2 * r * (x - y) * m * (π / 2 * m') + 2 * r * y * (x - y) * m * (π / 2 * m) + r * ((x - y) * m) ^ 2 * (π / 2)
  linear_combination (norm := (apply le_of_eq; field_simp; ring)) h1 + h2 + h3

end

/-- The logarithmic derivative in the radial comparison function `(r₀ - r) exp (-∫ g)`. -/
def slant (r₀ a d r : ℝ) : ℝ := 1 / (2 * r₀) + a - a * (r₀ + d) / (r + d)

/-- `(r₀ - r) exp (-∫ g)` and `r ^ j exp (-c r)` have local energy at least `ρ`. -/
structure Comparison (s ρ r₀ a d c j : ℝ) : Prop where
  node : 0 < r₀
  pole : 0 < d
  mean : ∀ r > 0, 0 ≤ r ^ 4 / (8 + r ^ 3) - s * r - ρ - slant r₀ a d r ^ 2 +
    a * (r₀ + d) / (r + d) ^ 2 + slant r₀ a d r / r + 1 / (r * r₀) + 2 * a / (r + d)
  rest : ∀ r > 0, 0 ≤ r ^ 4 / (8 + r ^ 3) + 128 / (r ^ 2 * (8 + r ^ 3)) - s * r - ρ -
    (c - j / r) ^ 2 + c / r

theorem gap {s ρ r₀ a d c j : ℝ} (h : Comparison s ρ r₀ a d c j) (v : State) (hv : v.Symm)
    (h0 : arc (v.f r₀) = 0) : 0 ≤ Q s ρ v := by
  obtain ⟨hr₀, hd, h1, h2⟩ := h
  --> hr₀ : 0 < r₀;  hd : 0 < d
  --> h1 : ∀ r > 0, 0 ≤ r ^ 4 / (8 + r ^ 3) - s * r - ρ - slant r₀ a d r ^ 2 + a * (r₀ + d) / (r + d) ^ 2 + slant r₀ a d r / r + 1 / (r * r₀) + 2 * a / (r + d)
  --> h2 : ∀ r > 0, 0 ≤ r ^ 4 / (8 + r ^ 3) + 128 / (r ^ 2 * (8 + r ^ 3)) - s * r - ρ - (c - j / r) ^ 2 + c / r
  have he := (hasJ_Q s ρ v).1
  --> he : Grows (-2) (density s ρ v.f v.a v.b)
  obtain ⟨m, m', hm, hm', dm, m0, lm, lm'⟩ : ∃ m m' : ℝ → ℝ, (∀ r, HasArc (v.f r) (π / 2 * m r)) ∧
      (∀ r, HasArc (v.a r) (π / 2 * m' r)) ∧ (∀ r, HasDerivAt m (m' r) r) ∧ m r₀ = 0 ∧
      Tendsto m atTop (𝓝 0) ∧ Tendsto (fun r => r * m r) atTop (𝓝 0) := by
    refine ⟨fun r => arc (v.f r) / (π / 2), fun r => arc (v.a r) / (π / 2),
      fun r => ⟨v.gf.slice r, by field_simp⟩, fun r => ⟨v.ga.slice r, by field_simp⟩,
      fun r => (arc_deriv v.gf v.ga v.dr r).div_const _, by simp [h0], ?_, ?_⟩
    --> ⊢ Tendsto (fun r => arc (v.f r) / (π / 2)) atTop (𝓝 0)
    · simpa using (v.gf.mono (by decide)).arc_tendsto.div_const (π / 2)
    --> ⊢ Tendsto (fun r => r * (fun r => arc (v.f r) / (π / 2)) r) atTop (𝓝 0)
    · have : Grows (-1) fun r θ => r * v.f r θ := by grows
      simpa [arc, mul_div_assoc] using this.arc_tendsto.div_const (π / 2)
  let Z r := (arc fun θ => v.f r θ ^ 2) - π / 2 * m r ^ 2
  let Z' r := (arc fun θ => 2 * v.f r θ * v.a r θ) - π * m r * m' r
  have dZ (r : ℝ) : HasDerivAt Z (Z' r) r :=
    ((arc_deriv (N := 0) (N' := 0) (f := fun r θ => v.f r θ ^ 2)
      (f' := fun r θ => 2 * v.f r θ * v.a r θ) (by grows) (by grows)
      (fun r θ => by simpa using (v.dr r θ).fun_pow 2) r).fun_sub
      (((dm r).fun_pow 2).const_mul (π / 2))).congr_deriv (by simp [Z']; /-> r : ℝ  ⊢ π / 2 * (2 * m r * m' r) = π * m r * m' r -/ ring)
  have Z0 : Z 0 = 0 := le_antisymm
    (by simp only [Z]; /-> ⊢ (arc fun θ => v.f 0 θ ^ 2) - π / 2 * m 0 ^ 2 ≤ 0 -/ linarith [wirtinger (hm 0) (v.gb.slice 0) (v.dθ 0) (hv 0)])
    (variance_nonneg (hm 0))
  have lZ : Tendsto (fun r => r * Z r) atTop (𝓝 0) := by
    have : Grows (-1) fun r θ => r * v.f r θ ^ 2 := by grows
    have := this.arc_tendsto.sub ((lm'.mul lm).const_mul (π / 2))
    --> this : Tendsto (fun x => (arc fun θ => x * v.f x θ ^ 2) - π / 2 * (x * m x * m x)) atTop (𝓝 (0 - π / 2 * (0 * 0)))
    simp only [mul_zero, sub_zero] at this
    --> this : Tendsto (fun x => (arc fun θ => x * v.f x θ ^ 2) - π / 2 * (x * m x * m x)) atTop (𝓝 0)
    exact this.congr fun r => by simp only [Z, arc, intervalIntegral.integral_const_mul]; /-> r : ℝ  ⊢ (r * ∫ (x : ℝ) in 0..π / 2, v.f r x ^ 2) - π / 2 * (r * m r * m r) = r * ((∫ (x : ℝ) in 0..π / 2, v.f r x ^ 2) - π / 2 * m r ^ 2) -/ ring
  have dg (r : ℝ) (hr : 0 ≤ r) : HasDerivAt (slant r₀ a d) (a * (r₀ + d) / (r + d) ^ 2) r :=
    (((hasDerivAt_const r (a * (r₀ + d))).fun_div ((hasDerivAt_id' r).add_const d)
      (by positivity)).const_sub _).congr_deriv (by ring)
  -- The energy inside radius `r`, plus a flux, increases from zero to the whole energy.
  let F r := (∫ x in 0..r, arc (density s ρ v.f v.a v.b x)) +
    π / 2 * r * (m r ^ 2 / (r₀ - r) + slant r₀ a d r * m r ^ 2) + (c * r - j) * Z r
  have dI (r : ℝ) := (he.arc_cont.integral_hasStrictDerivAt 0 r).hasDerivAt
  --> dI : ∀ (r : ℝ), HasDerivAt (fun u => ∫ (x : ℝ) in 0..u, arc (density s ρ v.f v.a v.b x)) (arc (density s ρ v.f v.a v.b r)) r
  have cF (r : ℝ) (hr : 0 ≤ r) : ContinuousAt F r := by
    have cm := (dm r).continuousAt
    --> cm : ContinuousAt m r
    have : ContinuousAt (fun r => m r ^ 2 / (r₀ - r)) r := by
      by_cases hn : r₀ = r
      --> hn : r₀ = r
      · subst hn
        --> hr : 0 ≤ r₀;  cm : ContinuousAt m r₀  ⊢ ContinuousAt (fun r => m r ^ 2 / (r₀ - r)) r₀
        refine ((continuousAt_dslope_same.2 (dm r₀).differentiableAt).mul cm).neg.congr
          (.of_forall fun x => ?_)
        --> x : ℝ  ⊢ (-(dslope m r₀ * m)) x = (fun r => m r ^ 2 / (r₀ - r)) x
        by_cases hx : x = r₀
        --> hx : x = r₀
        · simp [hx, m0]
        --> hx : ¬x = r₀
        · simp only [Pi.neg_apply, Pi.mul_apply, dslope_of_ne _ hx, slope_def_field, m0]
          --> ⊢ -((m x - 0) / (x - r₀) * m x) = m x ^ 2 / (r₀ - x)
          rw [← neg_sub x r₀, div_neg]; /-> ⊢ -((m x - 0) / (x - r₀) * m x) = -(m x ^ 2 / (x - r₀)) -/ ring
      --> hn : ¬r₀ = r
      · exact (cm.pow 2).div (by fun_prop) (sub_ne_zero.2 hn)
    exact ((dI r).continuousAt.add (ContinuousAt.mul (by fun_prop)
      (this.add ((dg r hr).continuousAt.mul (cm.pow 2))))).add
      (ContinuousAt.mul (by fun_prop) (dZ r).continuousAt)
  have dF (r : ℝ) (hr : 0 < r) (hn : r₀ - r ≠ 0) : ∃ y, HasDerivAt F y r ∧ 0 ≤ y := by
    refine ⟨_, ((dI r).fun_add (((hasDerivAt_id' r).const_mul (π / 2)).fun_mul
      ((((dm r).fun_pow 2).fun_div ((hasDerivAt_id' r).const_sub r₀) hn).fun_add
      ((dg r hr.le).fun_mul ((dm r).fun_pow 2))))).fun_add
      ((((hasDerivAt_id' r).const_mul c).sub_const j).fun_mul (dZ r)), ?_⟩
    --> ⊢ 0 ≤ arc (density s ρ v.f v.a v.b r) + (π / 2 * 1 * (m r ^ 2 / (r₀ - r) + slant r₀ a d r * m r ^ 2) + π / 2 * r * ((↑2 * m r ^ (2 - 1) * m' r * (r₀ - r) - m r ^ 2 * -1) / (r₀ - r) ^ 2 + (a * (r₀ + d) / (r + d) ^ 2 * m r ^ 2 + slant r₀ a d r * (↑2 * m r ^ (2 - 1) * m' r)))) + (c * 1 * Z r + (c * r - j) * Z' r)
    have k0 : r * (_ + _ * Z r - _ * Z' r) ≤ arc (density s ρ v.f v.a v.b r) :=
      circle_bound hr (hm r) (hm' r) (v.gb.slice r) (v.dθ r) (hv r) s ρ
        (1 / (r₀ - r) + slant r₀ a d r) (c - j / r)
    --> k0 : r * (π / 2 * ((r ^ 4 / (8 + r ^ 3) - s * r - ρ - (1 / (r₀ - r) + slant r₀ a d r) ^ 2) * m r ^ 2 - 2 * (1 / (r₀ - r) + slant r₀ a d r) * m r * m' r) + (r ^ 4 / (8 + r ^ 3) + 128 / (r ^ 2 * (8 + r ^ 3)) - s * r - ρ - (c - j / r) ^ 2) * Z r - (c - j / r) * Z' r) ≤ arc (density s ρ v.f v.a v.b r)
    have k1 := mul_nonneg (h1 r hr) (by positivity : 0 ≤ π / 2 * r * m r ^ 2)
    --> k1 : 0 ≤ (r ^ 4 / (8 + r ^ 3) - s * r - ρ - slant r₀ a d r ^ 2 + a * (r₀ + d) / (r + d) ^ 2 + slant r₀ a d r / r + 1 / (r * r₀) + 2 * a / (r + d)) * (π / 2 * r * m r ^ 2)
    have k2 := mul_nonneg (h2 r hr) (mul_nonneg hr.le (variance_nonneg (hm r) : 0 ≤ Z r) : 0 ≤ r * Z r)
    --> k2 : 0 ≤ (r ^ 4 / (8 + r ^ 3) + 128 / (r ^ 2 * (8 + r ^ 3)) - s * r - ρ - (c - j / r) ^ 2 + c / r) * (r * Z r)
    change 0 ≤ _ * (r * Z r) at k2
    simp only [slant] at k0 k1 ⊢
    --> k0 : r * (π / 2 * ((r ^ 4 / (8 + r ^ 3) - s * r - ρ - (1 / (r₀ - r) + (1 / (2 * r₀) + a - a * (r₀ + d) / (r + d))) ^ 2) * m r ^ 2 - 2 * (1 / (r₀ - r) + (1 / (2 * r₀) + a - a * (r₀ + d) / (r + d))) * m r * m' r) + … - (c - j / r) * Z' r) ≤ arc (density s ρ v.f v.a v.b r)
    --> k1 : 0 ≤ (r ^ 4 / (8 + r ^ 3) - s * r - ρ - (1 / (2 * r₀) + a - a * (r₀ + d) / (r + d)) ^ 2 + a * (r₀ + d) / (r + d) ^ 2 + (1 / (2 * r₀) + a - a * (r₀ + d) / (r + d)) / r + 1 / (r * r₀) + 2 * a / (r + d)) * (π / 2 * r * m r ^ 2)
    --> ⊢ 0 ≤ arc (density s ρ v.f v.a v.b r) + (π / 2 * 1 * (m r ^ 2 / (r₀ - r) + (1 / (2 * r₀) + a - a * (r₀ + d) / (r + d)) * m r ^ 2) + π / 2 * r * (… + (… + (1 / (2 * r₀) + a - a * (r₀ + d) / (r + d)) * (↑2 * m r ^ (2 - 1) * m' r)))) + (c * 1 * Z r + (c * r - j) * Z' r)
    push_cast
    --> ⊢ 0 ≤ arc (density s ρ v.f v.a v.b r) + (… + π / 2 * r * ((2 * m r ^ 1 * m' r * (r₀ - r) - m r ^ 2 * -1) / (r₀ - r) ^ 2 + (… + … * (2 * m r ^ 1 * m' r)))) + (c * 1 * Z r + (c * r - j) * Z' r)
    linear_combination (norm := (apply le_of_eq; field_simp; ring)) k0 + k1 + k2
  have mono (x y : ℝ) (hx : 0 ≤ x) (hxy : x ≤ y) (hn : y ≤ r₀ ∨ r₀ ≤ x) : F x ≤ F y := by
    have hD (r : ℝ) (hr : r ∈ interior (Icc x y)) := dF r
      (by rw [interior_Icc] at hr; /-> r : ℝ;  hr : r ∈ Ioo x y  ⊢ 0 < r -/ linarith [hr.1])
      (by rw [interior_Icc] at hr; intro _; /-> r : ℝ;  hr : r ∈ Ioo x y;  a✝ : r₀ - r = 0  ⊢ False -/ rcases hn with h | h <;> linarith [hr.1, hr.2])
    --> hD : ∀ r ∈ interior (Icc x y), ∃ y, HasDerivAt F y r ∧ 0 ≤ y
    refine monotoneOn_of_deriv_nonneg (convex_Icc x y)
      (fun r hr => (cF r (hx.trans hr.1)).continuousWithinAt) (fun r hr => ?_) (fun r hr => ?_)
      (left_mem_Icc.2 hxy) (right_mem_Icc.2 hxy) hxy <;> obtain ⟨y, hy, hy0⟩ := hD r hr
    --> hxy : x ≤ y✝;  hn : y✝ ≤ r₀ ∨ r₀ ≤ x;  hD : ∀ r ∈ interior (Icc x y✝), ∃ y, HasDerivAt F y r ∧ 0 ≤ y
    --> r : ℝ;  hr : r ∈ interior (Icc x y✝);  hy : HasDerivAt F y r;  hy0 : 0 ≤ y
    --> ⊢ DifferentiableWithinAt ℝ F (interior (Icc x y✝)) r
    · exact hy.differentiableAt.differentiableWithinAt
    --> hxy : x ≤ y✝;  hn : y✝ ≤ r₀ ∨ r₀ ≤ x;  hD : ∀ r ∈ interior (Icc x y✝), ∃ y, HasDerivAt F y r ∧ 0 ≤ y
    --> r : ℝ;  hr : r ∈ interior (Icc x y✝);  hy : HasDerivAt F y r;  hy0 : 0 ≤ y  ⊢ 0 ≤ deriv F r
    · rwa [hy.deriv]
  have inv (x y : ℝ) : Tendsto (fun r => x / (r + y)) atTop (𝓝 0) :=
    tendsto_const_nhds.div_atTop (tendsto_atTop_add_const_right _ y tendsto_id)
  have lim := ((intervalIntegral_tendsto_integral_Ioi 0 he.arc_integrable tendsto_id).add
    ((((inv (-1) (-r₀)).add ((inv (a * (r₀ + d)) d).const_sub (1 / (2 * r₀) + a))).const_mul
    (π / 2)).mul (lm'.mul lm))).add (((inv j 0).const_sub c).mul lZ)
  --> lim : Tendsto (fun x => (∫ (x : ℝ) in 0..id x, arc (density s ρ v.f v.a v.b x)) + π / 2 * (-1 / (x + -r₀) + (1 / (2 * r₀) + a - a * (r₀ + d) / (x + d))) * (x * m x * m x) + (c - j / (x + 0)) * (x * Z x)) atTop (𝓝 (∫ (x : ℝ) in Ioi 0, arc (density s ρ v.f v.a v.b x) ∂volume + π / 2 * (0 + (1 / (2 * r₀) + a - 0)) * (0 * 0) + (c - 0) * 0))
  simp only [mul_zero, add_zero, ← J_eq he, id] at lim
  --> lim : Tendsto (fun x => (∫ (x : ℝ) in 0..x, arc (density s ρ v.f v.a v.b x)) + … + (c - j / x) * (x * Z x)) atTop (𝓝 (J (density s ρ v.f v.a v.b)))
  refine ge_of_tendsto lim ?_
  --> ⊢ ∀ᶠ (c_1 : ℝ) in atTop, 0 ≤ (∫ (x : ℝ) in 0..c_1, arc (density s ρ v.f v.a v.b x)) + π / 2 * (-1 / (c_1 + -r₀) + (1 / (2 * r₀) + a - a * (r₀ + d) / (c_1 + d))) * (c_1 * m c_1 * m c_1) + (c - j / c_1) * (c_1 * Z c_1)
  filter_upwards [eventually_gt_atTop r₀] with r hr
  --> r : ℝ;  hr : r₀ < r
  --> ⊢ 0 ≤ (∫ (x : ℝ) in 0..r, arc (density s ρ v.f v.a v.b x)) + π / 2 * (-1 / (r + -r₀) + (1 / (2 * r₀) + a - a * (r₀ + d) / (r + d))) * (r * m r * m r) + (c - j / r) * (r * Z r)
  have := (mono 0 r₀ le_rfl hr₀.le (.inl le_rfl)).trans (mono r₀ r hr₀.le hr.le (.inr le_rfl))
  --> this : F 0 ≤ F r
  refine le_trans (by simp [F, Z0]) (this.trans (le_of_eq ?_))
  --> ⊢ F r = (∫ (x : ℝ) in 0..r, arc (density s ρ v.f v.a v.b x)) + π / 2 * (-1 / (r + -r₀) + (1 / (2 * r₀) + a - a * (r₀ + d) / (r + d))) * (r * m r * m r) + (c - j / r) * (r * Z r)
  have : r ≠ 0 := by linarith
  have : r₀ - r ≠ 0 := by linarith
  have : r + -r₀ ≠ 0 := by linarith
  simp only [F, slant]
  --> ⊢ … + π / 2 * r * (m r ^ 2 / (r₀ - r) + … * m r ^ 2) + (c * r - j) * Z r = (∫ (x : ℝ) in 0..r, arc (density s ρ v.f v.a v.b x)) + π / 2 * (-1 / (r + -r₀) + (1 / (2 * r₀) + a - a * (r₀ + d) / (r + d))) * (r * m r * m r) + (c - j / r) * (r * Z r)
  generalize a * (r₀ + d) / (r + d) = w
  --> w : ℝ
  --> ⊢ … + π / 2 * r * (m r ^ 2 / (r₀ - r) + (1 / (2 * r₀) + a - w) * m r ^ 2) + (c * r - j) * Z r = … + π / 2 * (-1 / (r + -r₀) + (1 / (2 * r₀) + a - w)) * (r * m r * m r) + (c - j / r) * (r * Z r)
  field_simp
  --> ⊢ (… * 2 ^ 2 * r₀ * (r₀ - r) + π * r * m r ^ 2 * (2 * r₀ + (r₀ - r) * (1 + 2 * r₀ * a - 2 * r₀ * w)) + 2 ^ 2 * r₀ * (r₀ - r) * (r * c - j) * Z r) * (r + -r₀) = (r₀ - r) * (… * 2 ^ 2 * r₀ * (r + -r₀) + π * r * m r ^ 2 * (-(2 * r₀) + (1 + 2 * r₀ * a - 2 * r₀ * w) * (r + -r₀)) + 2 ^ 2 * r₀ * (r * c - j) * Z r * (r + -r₀))
  ring

/-! ## 3. Temple's inequality -/

/-- `H ψ = h`, in the weak sense. -/
structure Acts (s : ℝ) (ψ : State) (h : Polar) : Prop where
  gh : Grows (-5) h
  weak : ∀ v : State, HasJ (fun r θ => r * (v.a r θ * ψ.a r θ + v.b r θ * ψ.b r θ +
    v.f r θ * ((r ^ 4 * t θ - s * r) * ψ.f r θ - h r θ))) 0

theorem temple {s ρ r₀ a d c j E E' x : ℝ} {ψ : State} {h : Polar}
    (hc : Comparison s ρ r₀ a d c j) (hψ : ψ.Symm) (hH : Acts s ψ h) (hE : E < ρ) (hE' : E' ≤ ρ)
    (hT : HasJ (fun r θ => r * ((h r θ - E * ψ.f r θ) * (h r θ - ρ * ψ.f r θ))) x) (hx : x ≤ 0)
    (hR : Q s E' ψ < 0) (u : State) (hu : u.Symm) : 0 ≤ Q s E u := by
  have h0 : arc (ψ.f r₀) ≠ 0 := fun h0 => by
    --> h0 : arc (ψ.f r₀) = 0  ⊢ False
    have := ((hasJ_Q s E' ψ).add (-1) (hasJ_Q s ρ ψ)).nonneg fun r θ hr => by
      --> r θ : ℝ;  hr : 0 < r  ⊢ 0 ≤ density s E' ψ.f ψ.a ψ.b r θ + -1 * density s ρ ψ.f ψ.a ψ.b r θ
      unfold density; /-> ⊢ 0 ≤ r * (ψ.a r θ ^ 2 + ψ.b r θ ^ 2 + (r ^ 4 * t θ - s * r - E') * ψ.f r θ ^ 2) + -1 * (r * (ψ.a r θ ^ 2 + ψ.b r θ ^ 2 + (r ^ 4 * t θ - s * r - ρ) * ψ.f r θ ^ 2)) -/ linear_combination r * ψ.f r θ ^ 2 * hE'
    --> this : 0 ≤ Q s E' ψ + -1 * Q s ρ ψ
    linarith [gap hc ψ hψ h0]
  obtain ⟨k, hk⟩ : ∃ k, arc (u.f r₀) + -k * arc (ψ.f r₀) = 0 :=
    ⟨arc (u.f r₀) / arc (ψ.f r₀), by field_simp; /-> ⊢ arc (u.f r₀) * (1 + -1) = 0 -/ ring⟩
  have hv := gap hc (u.add (-k) ψ) (fun r => by simp [State.add, hu r, hψ r])
    (((hasArc _ (u.gf.slice r₀)).add (-k) (hasArc _ (ψ.gf.slice r₀))).2.trans hk)
  --> hv : 0 ≤ Q s ρ (u.add (-k) ψ)
  have hγ := sub_pos.2 hE
  --> hγ : 0 < ρ - E
  have := ((((hasJ_Q s E u).add (-1) (hasJ_Q s ρ (u.add (-k) ψ))).add (-2 * k)
    (hH.weak (u.add (-k / 2) ψ))).add (k ^ 2 / (ρ - E)) hT).nonneg fun r θ hr => by
      --> r θ : ℝ;  hr : 0 < r
      --> ⊢ 0 ≤ density s E u.f u.a u.b r θ + -1 * density s ρ (u.add (-k) ψ).f (u.add (-k) ψ).a (u.add (-k) ψ).b r θ + -2 * k * (r * ((u.add (-k / 2) ψ).a r θ * ψ.a r θ + (u.add (-k / 2) ψ).b r θ * ψ.b r θ + (u.add (-k / 2) ψ).f r θ * ((r ^ 4 * t θ - s * r) * ψ.f r θ - h r θ))) + k ^ 2 / (ρ - E) * (r * ((h r θ - E * ψ.f r θ) * (h r θ - ρ * ψ.f r θ)))
      refine le_trans (by positivity : 0 ≤
        r * ((ρ - E) * u.f r θ + k * (h r θ - ρ * ψ.f r θ)) ^ 2 / (ρ - E)) (le_of_eq ?_)
      --> ⊢ r * ((ρ - E) * u.f r θ + k * (h r θ - ρ * ψ.f r θ)) ^ 2 / (ρ - E) = …
      simp only [density, State.add]
      --> ⊢ … = r * (u.a r θ ^ 2 + u.b r θ ^ 2 + (r ^ 4 * t θ - s * r - E) * u.f r θ ^ 2) + -1 * (r * ((u.a r θ + -k * ψ.a r θ) ^ 2 + (u.b r θ + -k * ψ.b r θ) ^ 2 + (r ^ 4 * t θ - s * r - ρ) * (u.f r θ + -k * ψ.f r θ) ^ 2)) + -2 * k * (r * ((u.a r θ + -k / 2 * ψ.a r θ) * ψ.a r θ + (u.b r θ + -k / 2 * ψ.b r θ) * ψ.b r θ + (u.f r θ + -k / 2 * ψ.f r θ) * …)) + …
      field_simp
      ring
  --> this : 0 ≤ Q s E u + -1 * Q s ρ (u.add (-k) ψ) + -2 * k * 0 + k ^ 2 / (ρ - E) * x
  linarith [mul_nonpos_of_nonneg_of_nonpos (by positivity : 0 ≤ k ^ 2 / (ρ - E)) hx]

/-! ## 4. From symmetric states on the quadrant to all test functions on the plane, and back -/

lemma cauchy (u v a b : ℝ) : ((u * a + v * b) / √(u ^ 2 + v ^ 2)) ^ 2 ≤ a ^ 2 + b ^ 2 := by
  rw [div_pow, sq_sqrt (by positivity)]
  --> ⊢ (u * a + v * b) ^ 2 / (u ^ 2 + v ^ 2) ≤ a ^ 2 + b ^ 2
  exact div_le_of_le_mul₀ (by positivity) (by positivity) (by linarith [sq_nonneg (u * b - v * a)])

lemma abs_le_add {x a b : ℝ} (h : x ^ 2 ≤ a ^ 2 + b ^ 2) : |x| ≤ |a| + |b| :=
  abs_le_of_sq_le_sq' (by nlinarith [sq_abs a, sq_abs b, abs_nonneg a, abs_nonneg b])
    (by positivity) |> abs_le.2

/-- The square root of a sum of two densities has no more energy than they do. -/
lemma merge (s E : ℝ) (u v : State) (hu : ∀ r θ, 0 < u.f r θ) : ∃ w : State,
    (∀ r θ, 0 < w.f r θ) ∧ (∀ r θ, w.f r θ ^ 2 = u.f r θ ^ 2 + v.f r θ ^ 2) ∧
    Q s E w ≤ Q s E u + Q s E v := by
  have hp (r θ : ℝ) : 0 < u.f r θ ^ 2 + v.f r θ ^ 2 := by have := hu r θ; /-> this : 0 < u.f r θ -/ positivity
  have hc := ((u.gf.pow 2).add (v.gf.pow 2)).cont.sqrt
  --> hc : Continuous fun x => √(u.f x.1 x.2 ^ 2 + v.f x.1 x.2 ^ 2)
  have hg {a b : Polar} (ha : Grows (-5) a) (hb : Grows (-5) b) : Grows (-5) fun r θ =>
      (u.f r θ * a r θ + v.f r θ * b r θ) / √(u.f r θ ^ 2 + v.f r θ ^ 2) :=
    Grows.of_le (g := fun r θ => |a r θ| + |b r θ|) (by grows)
      (((u.gf.mul ha).add (v.gf.mul hb)).cont.div hc fun p => (sqrt_pos.2 (hp _ _)).ne')
      fun r θ => abs_le_add (cauchy ..)
  let w : State := ⟨fun r θ => √(u.f r θ ^ 2 + v.f r θ ^ 2), _, _,
    Grows.of_le (g := fun r θ => |u.f r θ| + |v.f r θ|) (by grows) hc
      fun r θ => abs_le_add (sq_sqrt (hp r θ).le).le, hg u.ga v.ga, hg u.gb v.gb,
    fun r θ => ((((u.dr r θ).fun_pow 2).fun_add ((v.dr r θ).fun_pow 2)).sqrt
      (hp r θ).ne').congr_deriv (by simp; /-> r θ : ℝ  ⊢ (2 * u.f r θ * u.a r θ + 2 * v.f r θ * v.a r θ) / (2 * √(u.f r θ ^ 2 + v.f r θ ^ 2)) = (u.f r θ * u.a r θ + v.f r θ * v.a r θ) / √(u.f r θ ^ 2 + v.f r θ ^ 2) -/ ring),
    fun r θ => ((((u.dθ r θ).fun_pow 2).fun_add ((v.dθ r θ).fun_pow 2)).sqrt
      (hp r θ).ne').congr_deriv (by simp; /-> r θ : ℝ  ⊢ (2 * u.f r θ * (r * u.b r θ) + 2 * v.f r θ * (r * v.b r θ)) / (2 * √(u.f r θ ^ 2 + v.f r θ ^ 2)) = r * ((u.f r θ * u.b r θ + v.f r θ * v.b r θ) / √(u.f r θ ^ 2 + v.f r θ ^ 2)) -/ ring)⟩
  refine ⟨w, fun r θ => sqrt_pos.2 (hp r θ), fun r θ => sq_sqrt (hp r θ).le, ?_⟩
  --> ⊢ Q s E w ≤ Q s E u + Q s E v
  have := (((hasJ_Q s E u).add 1 (hasJ_Q s E v)).add (-1) (hasJ_Q s E w)).nonneg fun r θ hr => by
    --> r θ : ℝ;  hr : 0 < r
    --> ⊢ 0 ≤ density s E u.f u.a u.b r θ + 1 * density s E v.f v.a v.b r θ + -1 * density s E w.f w.a w.b r θ
    simp only [density, w, sq_sqrt (hp r θ).le]
    --> ⊢ 0 ≤ r * (u.a r θ ^ 2 + u.b r θ ^ 2 + (r ^ 4 * t θ - s * r - E) * u.f r θ ^ 2) + 1 * (r * (v.a r θ ^ 2 + v.b r θ ^ 2 + (r ^ 4 * t θ - s * r - E) * v.f r θ ^ 2)) + -1 * (r * (((u.f r θ * u.a r θ + v.f r θ * v.a r θ) / √(u.f r θ ^ 2 + v.f r θ ^ 2)) ^ 2 + ((u.f r θ * u.b r θ + v.f r θ * v.b r θ) / √(u.f r θ ^ 2 + v.f r θ ^ 2)) ^ 2 + (r ^ 4 * t θ - s * r - E) * (u.f r θ ^ 2 + v.f r θ ^ 2)))
    linear_combination r * cauchy (u.f r θ) (v.f r θ) (u.a r θ) (v.a r θ) +
      r * cauchy (u.f r θ) (v.f r θ) (u.b r θ) (v.b r θ)
  --> this : 0 ≤ Q s E u + 1 * Q s E v + -1 * Q s E w
  linarith

def point (r θ : ℝ) : Space :=
  (r * cos θ) • EuclideanSpace.single 0 1 + (r * sin θ) • EuclideanSpace.single 1 1

@[simp] lemma point_zero (r θ : ℝ) : point r θ 0 = r * cos θ := by simp [point]
@[simp] lemma point_one (r θ : ℝ) : point r θ 1 = r * sin θ := by simp [point]

lemma norm_point (r θ : ℝ) : ‖point r θ‖ = |r| := by
  rw [EuclideanSpace.norm_eq, ← sqrt_sq_eq_abs]
  --> ⊢ √(∑ i, ‖(point r θ).ofLp i‖ ^ 2) = √(r ^ 2)
  simp [mul_pow, ← mul_add]

lemma grows_compact {g : Space → ℝ} (hg : Continuous g) (hs : HasCompactSupport g) (c : ℝ) :
    Grows (-5) fun r θ => g (point r (θ + c)) := by
  have hw : Continuous fun x : Space => (1 + ‖x‖) ^ 5 := by fun_prop
  obtain ⟨C, hC⟩ := (hg.mul hw).bounded_above_of_compact_support hs.mul_right
  --> C : ℝ;  hC : ∀ (x : Space), ‖(g * fun x => (1 + ‖x‖) ^ 5) x‖ ≤ C
  refine ⟨hg.comp (by unfold point; fun_prop), C, (norm_nonneg _).trans (hC 0), fun r θ hr => ?_⟩
  --> r θ : ℝ;  hr : 0 ≤ r  ⊢ |g (point r (θ + c))| ≤ C * (1 + r) ^ (-5)
  rw [zpow_neg, zpow_ofNat, le_mul_inv_iff₀ (by positivity)]
  --> ⊢ |g (point r (θ + c))| * (1 + r) ^ 5 ≤ C
  simpa [norm_point, abs_of_nonneg hr, abs_of_nonneg (by linarith : 0 ≤ 1 + r)]
    using hC (point r (θ + c))

lemma integral_polar {g : Space → ℝ} (hg : Continuous g) (hs : HasCompactSupport g) :
    ∫ x, g x = ∑ i ∈ Finset.range 4, J fun r θ => r * g (point r (θ + (i * (π / 2) - π))) := by
  have hG (c : ℝ) : Grows (-2) fun r θ => r * g (point r (θ + c)) :=
    (Grows.radius.mul (grows_compact hg hs c)).mono (by decide)
  have h1 : ∫ x, g x = ∫ p in Ioi 0 ×ˢ Ioo (-π) π, p.1 * g (point p.1 p.2) := by
    rw [← (EuclideanSpace.volume_preserving_symm_measurableEquiv_toLp (Fin 2)).symm.integral_comp',
      ← (volume_preserving_finTwoArrow ℝ).symm.integral_comp', ← integral_comp_polarCoord_symm]
    --> ⊢ ∫ (p : ℝ × ℝ) in polarCoord.target, p.1 • g ((MeasurableEquiv.toLp 2 (Fin 2 → ℝ)).symm.symm (MeasurableEquiv.finTwoArrow.symm (↑polarCoord.symm p))) = …
    refine integral_congr_ae (.of_forall fun p => ?_)
    --> p : ℝ × ℝ  ⊢ (fun p => …) p = (fun p => p.1 * g (point p.1 p.2)) p
    simp only [smul_eq_mul]
    --> ⊢ p.1 * … = p.1 * g (point p.1 p.2)
    congr 2
    --> ⊢ … … = point p.1 p.2
    ext i
    --> i : Fin 2  ⊢ (… …).ofLp i = (point p.1 p.2).ofLp i
    fin_cases i <;> simp
  have h2 : IntegrableOn (fun p : ℝ × ℝ => p.1 * g (point p.1 p.2)) (Ioi 0 ×ˢ Ioo (-π) π) := by
    obtain ⟨R, -, hR⟩ := hs.exists_pos_le_norm
    --> R : ℝ;  hR : ∀ (x : Space), R ≤ ‖x‖ → g x = 0
    refine (ContinuousOn.integrableOn_compact ((isCompact_Icc (a := 0) (b := R)).prod
      (isCompact_Icc (a := -π) (b := π))) (by unfold point; fun_prop)).of_forall_sdiff_eq_zero
      (measurableSet_Ioi.prod measurableSet_Ioo) ?_
    --> ⊢ ∀ x ∈ Ioi 0 ×ˢ Ioo (-π) π \ Icc 0 R ×ˢ Icc (-π) π, x.1 * g (point x.1 x.2) = 0
    rintro p ⟨⟨hp, hq⟩, hn⟩
    --> p : ℝ × ℝ;  hn : p ∉ Icc 0 R ×ˢ Icc (-π) π;  hp : p.1 ∈ Ioi 0;  hq : p.2 ∈ Ioo (-π) π
    --> ⊢ p.1 * g (point p.1 p.2) = 0
    rw [hR, mul_zero]
    --> ⊢ R ≤ ‖point p.1 p.2‖
    rw [norm_point, abs_of_pos hp]
    --> ⊢ R ≤ p.1
    exact le_of_not_ge fun h => hn ⟨⟨le_of_lt hp, h⟩, Ioo_subset_Icc_self hq⟩
  simp only [J_eq (hG _)]
  --> ⊢ ∫ (x : Space), g x = ∑ x ∈ Finset.range 4, ∫ (r : ℝ) in Ioi 0, arc fun θ => r * g (point r (θ + (↑x * (π / 2) - π)))
  rw [h1, Measure.volume_eq_prod, setIntegral_prod _ h2,
    ← integral_finsetSum _ fun i _ => (hG _).arc_integrable]
  --> ⊢ ∫ (x : ℝ) in Ioi 0, ∫ (y : ℝ) in Ioo (-π) π, (x, y).1 * g (point (x, y).1 (x, y).2) = ∫ (a : ℝ) in Ioi 0, ∑ i ∈ Finset.range 4, arc fun θ => a * g (point a (θ + (↑i * (π / 2) - π)))
  refine integral_congr_ae (.of_forall fun r => ?_)
  --> r : ℝ  ⊢ (fun x => …) r = (fun a => …) r
  have := intervalIntegral.sum_integral_adjacent_intervals (μ := volume) (n := 4)
    (f := fun θ => r * g (point r θ)) (a := fun i => i * (π / 2) - π)
    fun i _ => Continuous.intervalIntegrable (by unfold point; fun_prop) _ _
  --> this : ∑ k ∈ Finset.range 4, ∫ (x : ℝ) in ↑k * (π / 2) - π..↑(k + 1) * (π / 2) - π, r * g (point r x) = ∫ (x : ℝ) in ↑0 * (π / 2) - π..↑4 * (π / 2) - π, r * g (point r x)
  simp only [arc, intervalIntegral.integral_comp_add_right (fun θ => r * g (point r θ))]
  --> ⊢ ∫ (y : ℝ) in Ioo (-π) π, r * g (point r y) = ∑ i ∈ Finset.range 4, ∫ (y : ℝ) in 0 + (↑i * (π / 2) - π)..π / 2 + (↑i * (π / 2) - π), r * g (point r y)
  rw [← integral_Ioc_eq_integral_Ioo, ← intervalIntegral.integral_of_le (by linarith [pi_pos])]
  --> ⊢ ∫ (x : ℝ) in -π..π, r * g (point r x) = …
  refine Eq.trans ?_ (this.symm.trans (Finset.sum_congr rfl fun i _ => ?_)) <;>
    congr 1 <;> push_cast <;> ring

lemma t_turn (i : ℕ) (θ : ℝ) : t (θ + (i * (π / 2) - π)) = t θ := by
  have : Function.Periodic t (π / 2) := fun θ => by
    --> ⊢ t (θ + π / 2) = t θ
    simp [t, cos_add_pi_div_two, sin_add_pi_div_two, mul_comm]
  rw [← this.nat_mul i θ, ← add_sub_assoc]
  --> ⊢ t (θ + ↑i * (π / 2) - π) = t (θ + ↑i * (π / 2))
  simp [t]

/-- A test function is four states, one on each quadrant. -/
lemma quarters {u : Space → ℝ} (hu : ContDiff ℝ (⊤ : ℕ∞) u) (hs : HasCompactSupport u) (E : ℝ) :
    ∃ v : ℝ → State, (∀ c r θ, (v c).f r θ = u (point r (θ + c))) ∧
      (∫ x, (gradSq u x + potential x * u x ^ 2)) - E * ∫ x, u x ^ 2 =
        ∑ i ∈ Finset.range 4, Q tilt E (v (i * (π / 2) - π)) := by
  let d (k : Fin 2) x := fderiv ℝ u x (EuclideanSpace.single k 1)
  have cu := hu.continuous
  --> cu : Continuous u
  have cd (k : Fin 2) : Continuous (d k) := (hu.continuous_fderiv (by simp)).clm_apply continuous_const
  have sd (k : Fin 2) : HasCompactSupport (d k) := hs.fderiv_apply ℝ _
  have chain {x y : ℝ → ℝ} {x' y' z : ℝ} (hx : HasDerivAt x x' z) (hy : HasDerivAt y y' z) :=
    (hu.differentiable (by simp) _).hasFDerivAt.comp_hasDerivAt z
      ((hx.smul_const (EuclideanSpace.single 0 1 : Space)).fun_add
        (hy.smul_const (EuclideanSpace.single 1 1)))
  --> chain : ∀ {x y : ℝ → ℝ} {x' y' z : ℝ}, HasDerivAt x x' z → HasDerivAt y y' z → HasDerivAt (u ∘ fun i => x i • EuclideanSpace.single 0 1 + y i • EuclideanSpace.single 1 1) ((fderiv ℝ u (x z • EuclideanSpace.single 0 1 + y z • EuclideanSpace.single 1 1)) (x' • EuclideanSpace.single 0 1 + y' • EuclideanSpace.single 1 1)) z
  let v (c : ℝ) : State := {
    f := fun r θ => u (point r (θ + c))
    a := fun r θ => cos (θ + c) * d 0 (point r (θ + c)) + sin (θ + c) * d 1 (point r (θ + c))
    b := fun r θ => cos (θ + c) * d 1 (point r (θ + c)) - sin (θ + c) * d 0 (point r (θ + c))
    gf := grows_compact cu hs c
    ga := by
      --> c : ℝ
      --> ⊢ Grows (-5) fun r θ => cos (θ + c) * d 0 (point r (θ + c)) + sin (θ + c) * d 1 (point r (θ + c))
      have := grows_compact (cd 0) (sd 0) c
      --> this : Grows (-5) fun r θ => d 0 (point r (θ + c))
      have := grows_compact (cd 1) (sd 1) c
      --> this : Grows (-5) fun r θ => d 1 (point r (θ + c))
      simp only [cos_add, sin_add]; /-> ⊢ Grows (-5) fun r θ => (cos θ * cos c - sin θ * sin c) * d 0 (point r (θ + c)) + (sin θ * cos c + cos θ * sin c) * d 1 (point r (θ + c)) -/ grows
    gb := by
      --> c : ℝ
      --> ⊢ Grows (-5) fun r θ => cos (θ + c) * d 1 (point r (θ + c)) - sin (θ + c) * d 0 (point r (θ + c))
      have := grows_compact (cd 0) (sd 0) c
      --> this : Grows (-5) fun r θ => d 0 (point r (θ + c))
      have := grows_compact (cd 1) (sd 1) c
      --> this : Grows (-5) fun r θ => d 1 (point r (θ + c))
      simp only [cos_add, sin_add]; /-> ⊢ Grows (-5) fun r θ => (cos θ * cos c - sin θ * sin c) * d 1 (point r (θ + c)) - (sin θ * cos c + cos θ * sin c) * d 0 (point r (θ + c)) -/ grows
    dr := fun r θ => (chain ((hasDerivAt_id' r).mul_const (cos (θ + c)))
      ((hasDerivAt_id' r).mul_const (sin (θ + c)))).congr_deriv (by simp [d, point])
    dθ := fun r θ => (chain (((hasDerivAt_id' θ).add_const c).cos.const_mul r)
      (((hasDerivAt_id' θ).add_const c).sin.const_mul r)).congr_deriv (by simp [d, point]; ring) }
  refine ⟨v, fun _ _ _ => rfl, ?_⟩
  --> ⊢ (∫ (x : Space), gradSq u x + potential x * u x ^ 2) - E * ∫ (x : Space), u x ^ 2 = ∑ i ∈ Finset.range 4, Q tilt E (v (↑i * (π / 2) - π))
  have e (x : Space) : gradSq u x = d 0 x ^ 2 + d 1 x ^ 2 := Fin.sum_univ_two _
  have sq {f : Space → ℝ} (h : HasCompactSupport f) : HasCompactSupport fun x => f x ^ 2 :=
    h.comp_left (g := fun y => y ^ 2) (by simp)
  have c1 : Continuous fun x => d 0 x ^ 2 + d 1 x ^ 2 + potential x * u x ^ 2 :=
    (((cd 0).pow 2).add ((cd 1).pow 2)).add (by unfold potential; /-> ⊢ Continuous fun x => (x.ofLp 0 ^ 2 * x.ofLp 1 ^ 2 - tilt * ‖x‖) * u x ^ 2 -/ fun_prop)
  have s1 : HasCompactSupport fun x => d 0 x ^ 2 + d 1 x ^ 2 + potential x * u x ^ 2 :=
    ((sq (sd 0)).add (sq (sd 1))).add (sq hs).mul_left
  have c2 : Continuous fun x => E * u x ^ 2 := by fun_prop
  have s2 : HasCompactSupport fun x => E * u x ^ 2 := (sq hs).mul_left
  simp only [e]
  --> ⊢ (∫ (x : Space), d 0 x ^ 2 + d 1 x ^ 2 + potential x * u x ^ 2) - E * ∫ (x : Space), u x ^ 2 = …
  rw [← integral_const_mul, ← integral_sub (c1.integrable_of_hasCompactSupport s1)
    (c2.integrable_of_hasCompactSupport s2)]
  --> ⊢ ∫ (a : Space), d 0 a ^ 2 + d 1 a ^ 2 + potential a * u a ^ 2 - E * u a ^ 2 ∂volume = …
  refine (integral_polar (c1.sub c2) (s1.sub s2)).trans
    (Finset.sum_congr rfl fun i _ => J_congr fun r θ hr => ?_)
  --> i : ℕ;  x✝ : i ∈ Finset.range 4;  r θ : ℝ;  hr : 0 < r
  --> ⊢ r * ((fun x => d 0 x ^ 2 + d 1 x ^ 2 + potential x * u x ^ 2) - fun x => E * u x ^ 2) (point r (θ + (↑i * (π / 2) - π))) = density tilt E (v (↑i * (π / 2) - π)).f (v (↑i * (π / 2) - π)).a (v (↑i * (π / 2) - π)).b r θ
  have ht : t (θ + (i * (π / 2) - π)) = t θ := t_turn i θ
  generalize (i : ℝ) * (π / 2) - π = c at *
  --> c : ℝ;  ht : t (θ + c) = t θ  ⊢ r * … (point r (θ + c)) = density tilt E (v c).f (v c).a (v c).b r θ
  simp only [density, v, potential, norm_point, abs_of_pos hr, point_zero, point_one, ← ht,
    Pi.sub_apply]
  --> ⊢ r * (d 0 (point r (θ + c)) ^ 2 + d 1 (point r (θ + c)) ^ 2 + ((r * cos (θ + c)) ^ 2 * (r * sin (θ + c)) ^ 2 - tilt * r) * u (point r (θ + c)) ^ 2 - E * u (point r (θ + c)) ^ 2) = r * ((cos (θ + c) * d 0 (point r (θ + c)) + sin (θ + c) * d 1 (point r (θ + c))) ^ 2 + (cos (θ + c) * d 1 (point r (θ + c)) - sin (θ + c) * d 0 (point r (θ + c))) ^ 2 + (r ^ 4 * t (θ + c) - tilt * r - E) * u (point r (θ + c)) ^ 2)
  unfold t
  --> ⊢ … = r * (… + (r ^ 4 * (cos (θ + c) ^ 2 * sin (θ + c) ^ 2) - tilt * r - E) * u (point r (θ + c)) ^ 2)
  linear_combination -r * (d 0 (point r (θ + c)) ^ 2 + d 1 (point r (θ + c)) ^ 2) *
    sin_sq_add_cos_sq (θ + c)

theorem claim_of_symm {E : ℝ} (g : State) (hg : g.Symm) (hp : ∀ r θ, 0 < g.f r θ)
    (h : ∀ u : State, u.Symm → 0 ≤ Q tilt E u) : Claim E := by
  intro u hu hs
  --> u : Space → ℝ;  hu : ContDiff ℝ (↑⊤) u;  hs : HasCompactSupport u
  --> ⊢ E * ∫ (x : Space), u x ^ 2 ≤ ∫ (x : Space), gradSq u x + potential x * u x ^ 2
  obtain ⟨v, hv, hQ⟩ := quarters hu hs E
  --> v : ℝ → State;  hv : ∀ (c r θ : ℝ), (v c).f r θ = u (point r (θ + c))
  --> hQ : (∫ (x : Space), gradSq u x + potential x * u x ^ 2) - E * ∫ (x : Space), u x ^ 2 = ∑ i ∈ Finset.range 4, Q tilt E (v (↑i * (π / 2) - π))
  have key (ε : ℝ) (hε : 0 < ε) (n : ℕ) : ∃ w : State, (∀ r θ, 0 < w.f r θ) ∧
      (∀ r θ, w.f r θ ^ 2 = (ε * g.f r θ) ^ 2 +
        ∑ i ∈ Finset.range n, u (point r (θ + (i * (π / 2) - π))) ^ 2) ∧
      Q tilt E w ≤ ε ^ 2 * Q tilt E g + ∑ i ∈ Finset.range n, Q tilt E (v (i * (π / 2) - π)) := by
    induction n with
    | zero =>
      --> ⊢ ∃ w, (∀ (r θ : ℝ), 0 < w.f r θ) ∧ (∀ (r θ : ℝ), w.f r θ ^ 2 = (ε * g.f r θ) ^ 2 + ∑ i ∈ Finset.range 0, …) ∧ Q tilt E w ≤ ε ^ 2 * Q tilt E g + ∑ i ∈ Finset.range 0, Q tilt E (v (↑i * (π / 2) - π))
      refine ⟨g.add (ε - 1) g, fun r θ => ?_, fun r θ => by simp [State.add]; ring, ?_⟩
      --> r θ : ℝ  ⊢ 0 < (g.add (ε - 1) g).f r θ
      · simp only [State.add]; /-> ⊢ 0 < g.f r θ + (ε - 1) * g.f r θ -/ linarith [mul_pos hε (hp r θ)]
      --> ⊢ Q tilt E (g.add (ε - 1) g) ≤ ε ^ 2 * Q tilt E g + ∑ i ∈ Finset.range 0, Q tilt E (v (↑i * (π / 2) - π))
      · rw [(hasJ_Q ..).eq ((hasJ_Q tilt E g).add (ε ^ 2 - 1) (hasJ_Q tilt E g))
          fun r θ _ => by simp only [density, State.add]; /-> r θ : ℝ;  x✝ : 0 < r  ⊢ r * ((g.a r θ + (ε - 1) * g.a r θ) ^ 2 + (g.b r θ + (ε - 1) * g.b r θ) ^ 2 + (r ^ 4 * t θ - tilt * r - E) * (g.f r θ + (ε - 1) * g.f r θ) ^ 2) = r * (g.a r θ ^ 2 + g.b r θ ^ 2 + (r ^ 4 * t θ - tilt * r - E) * g.f r θ ^ 2) + (ε ^ 2 - 1) * (r * (g.a r θ ^ 2 + g.b r θ ^ 2 + (r ^ 4 * t θ - tilt * r - E) * g.f r θ ^ 2)) -/ ring]
        --> ⊢ Q tilt E g + (ε ^ 2 - 1) * Q tilt E g ≤ …
        simp; /-> ⊢ Q tilt E g + (ε ^ 2 - 1) * Q tilt E g ≤ ε ^ 2 * Q tilt E g -/ linarith
    | succ n ih =>
      --> ih : ∃ w, (∀ (r θ : ℝ), 0 < w.f r θ) ∧ (∀ (r θ : ℝ), w.f r θ ^ 2 = (ε * g.f r θ) ^ 2 + ∑ i ∈ Finset.range n, u (point r (θ + (↑i * (π / 2) - π))) ^ 2) ∧ Q tilt E w ≤ ε ^ 2 * Q tilt E g + ∑ i ∈ Finset.range n, Q tilt E (v (↑i * (π / 2) - π))
      --> ⊢ ∃ w, (∀ (r θ : ℝ), 0 < w.f r θ) ∧ (∀ (r θ : ℝ), w.f r θ ^ 2 = (ε * g.f r θ) ^ 2 + ∑ i ∈ Finset.range (n + 1), …) ∧ Q tilt E w ≤ ε ^ 2 * Q tilt E g + ∑ i ∈ Finset.range (n + 1), Q tilt E (v (↑i * (π / 2) - π))
      obtain ⟨w, h1, h2, h3⟩ := ih
      --> w : State;  h1 : ∀ (r θ : ℝ), 0 < w.f r θ
      --> h2 : ∀ (r θ : ℝ), w.f r θ ^ 2 = (ε * g.f r θ) ^ 2 + ∑ i ∈ Finset.range n, u (point r (θ + (↑i * (π / 2) - π))) ^ 2
      --> h3 : Q tilt E w ≤ ε ^ 2 * Q tilt E g + ∑ i ∈ Finset.range n, Q tilt E (v (↑i * (π / 2) - π))
      obtain ⟨z, k1, k2, k3⟩ := merge tilt E w (v (n * (π / 2) - π)) h1
      --> z : State;  k1 : ∀ (r θ : ℝ), 0 < z.f r θ
      --> k2 : ∀ (r θ : ℝ), z.f r θ ^ 2 = w.f r θ ^ 2 + (v (↑n * (π / 2) - π)).f r θ ^ 2
      --> k3 : Q tilt E z ≤ Q tilt E w + Q tilt E (v (↑n * (π / 2) - π))
      simp only [Finset.sum_range_succ]
      --> ⊢ ∃ w, (∀ (r θ : ℝ), 0 < w.f r θ) ∧ (∀ (r θ : ℝ), w.f r θ ^ 2 = (ε * g.f r θ) ^ 2 + (∑ i ∈ Finset.range n, … + u (point r (θ + (↑n * (π / 2) - π))) ^ 2)) ∧ Q tilt E w ≤ ε ^ 2 * Q tilt E g + (∑ i ∈ Finset.range n, Q tilt E (v (↑i * (π / 2) - π)) + Q tilt E (v (↑n * (π / 2) - π)))
      exact ⟨z, k1, fun r θ => by rw [k2, h2, hv, add_assoc], by linarith⟩
  rw [← sub_nonneg, hQ]
  --> ⊢ 0 ≤ ∑ i ∈ Finset.range 4, Q tilt E (v (↑i * (π / 2) - π))
  have lim (x y : ℝ) : Tendsto (fun ε : ℝ => ε ^ 2 * x + y) (𝓝[>] 0) (𝓝 y) :=
    (Continuous.tendsto' (by fun_prop) _ _ (by simp)).mono_left nhdsWithin_le_nhds
  refine ge_of_tendsto (lim (Q tilt E g) _) (eventually_nhdsWithin_of_forall fun ε hε => ?_)
  --> ε : ℝ;  hε : ε ∈ Ioi 0
  --> ⊢ 0 ≤ ε ^ 2 * Q tilt E g + ∑ i ∈ Finset.range 4, Q tilt E (v (↑i * (π / 2) - π))
  obtain ⟨w, h1, h2, h3⟩ := key ε hε 4
  --> w : State;  h1 : ∀ (r θ : ℝ), 0 < w.f r θ
  --> h2 : ∀ (r θ : ℝ), w.f r θ ^ 2 = (ε * g.f r θ) ^ 2 + ∑ i ∈ Finset.range 4, u (point r (θ + (↑i * (π / 2) - π))) ^ 2
  --> h3 : Q tilt E w ≤ ε ^ 2 * Q tilt E g + ∑ i ∈ Finset.range 4, Q tilt E (v (↑i * (π / 2) - π))
  refine (h w fun r => (sq_eq_sq₀ (h1 _ _).le (h1 _ _).le).1 ?_).trans h3
  --> r : ℝ  ⊢ w.f r (π / 2) ^ 2 = w.f r 0 ^ 2
  have : point r (-π) = point r π := by simp [point]
  simp only [h2, hg r, Finset.sum_range_succ, Finset.sum_range_zero]
  --> ⊢ (ε * g.f r 0) ^ 2 + (0 + u (point r (π / 2 + (↑0 * (π / 2) - π))) ^ 2 + u (point r (π / 2 + (↑1 * (π / 2) - π))) ^ 2 + u (point r (π / 2 + (↑2 * (π / 2) - π))) ^ 2 + u (point r (π / 2 + (↑3 * (π / 2) - π))) ^ 2) = (ε * g.f r 0) ^ 2 + (0 + u (point r (0 + (↑0 * (π / 2) - π))) ^ 2 + u (point r (0 + (↑1 * (π / 2) - π))) ^ 2 + u (point r (0 + (↑2 * (π / 2) - π))) ^ 2 + u (point r (0 + (↑3 * (π / 2) - π))) ^ 2)
  push_cast
  --> ⊢ (ε * g.f r 0) ^ 2 + (0 + u (point r (π / 2 + (0 * (π / 2) - π))) ^ 2 + u (point r (π / 2 + (1 * (π / 2) - π))) ^ 2 + u (point r (π / 2 + (2 * (π / 2) - π))) ^ 2 + u (point r (π / 2 + (3 * (π / 2) - π))) ^ 2) = (ε * g.f r 0) ^ 2 + (0 + u (point r (0 + (0 * (π / 2) - π))) ^ 2 + u (point r (0 + (1 * (π / 2) - π))) ^ 2 + u (point r (0 + (2 * (π / 2) - π))) ^ 2 + u (point r (0 + (3 * (π / 2) - π))) ^ 2)
  ring_nf
  --> ⊢ ε ^ 2 * g.f r 0 ^ 2 + u (point r (π * (-1 / 2))) ^ 2 + u (point r 0) ^ 2 + u (point r (π * (1 / 2))) ^ 2 + u (point r π) ^ 2 = ε ^ 2 * g.f r 0 ^ 2 + u (point r (π * (-1 / 2))) ^ 2 + u (point r 0) ^ 2 + u (point r (π * (1 / 2))) ^ 2 + u (point r (-π)) ^ 2
  rw [this]

lemma Grows.nearby {f : Polar} (h : Grows (-5) f) :
    ∃ Y, Grows (-5) Y ∧ ∀ r x θ, 0 ≤ r → 0 ≤ x → r - 1 ≤ x → |f x θ| ≤ Y r θ := by
  obtain ⟨C, h0, hC⟩ := h.bd
  --> C : ℝ;  h0 : 0 ≤ C;  hC : ∀ (r θ : ℝ), 0 ≤ r → |f r θ| ≤ C * (1 + r) ^ (-5)
  refine ⟨fun r _ => C / ((1 + |r|) / 2) ^ 5, ⟨continuous_const.div (by fun_prop)
    fun _ => by positivity, 32 * C, by positivity, fun r θ hr => le_of_eq ?_⟩,
    fun r x θ hr hx hrx => (hC x θ hx).trans ?_⟩
  --> r θ : ℝ;  hr : 0 ≤ r  ⊢ |C / ((1 + |r|) / 2) ^ 5| = 32 * C * (1 + r) ^ (-5)
  · rw [abs_of_nonneg (by positivity), abs_of_nonneg hr]
    --> ⊢ C / ((1 + r) / 2) ^ 5 = 32 * C * (1 + r) ^ (-5)
    field_simp
    --> ⊢ C * 2 ^ 5 = C * 32
    norm_num
  --> r x θ : ℝ;  hr : 0 ≤ r;  hx : 0 ≤ x;  hrx : r - 1 ≤ x
  --> ⊢ C * (1 + x) ^ (-5) ≤ (fun r x => C / ((1 + |r|) / 2) ^ 5) r θ
  · rw [zpow_neg, zpow_ofNat, ← div_eq_mul_inv]
    --> ⊢ C / (1 + x) ^ 5 ≤ (fun r x => C / ((1 + |r|) / 2) ^ 5) r θ
    simp only [abs_of_nonneg hr]
    --> ⊢ C / (1 + x) ^ 5 ≤ C / ((1 + r) / 2) ^ 5
    gcongr
    --> ⊢ (1 + r) / 2 ≤ 1 + x
    linarith

/-- A smooth function of `r` and `x² y²` is a limit of test functions: cut it off far away, and round
`r` off to `r² / √(r² + δ)`. So a bound for test functions holds for it too. -/
theorem nonneg_of_claim {E : ℝ} (ψ : State) (Ψ : ℝ → ℝ → ℝ) (hΨ : ∀ r θ, ψ.f r θ = Ψ r (r ^ 4 * t θ))
    (hs : ∀ a b : Space → ℝ, ContDiff ℝ (⊤ : ℕ∞) a → ContDiff ℝ (⊤ : ℕ∞) b → (∀ x, 0 ≤ b x) →
      ContDiff ℝ (⊤ : ℕ∞) fun x => Ψ (a x) (b x)) (hE : Claim E) : 0 ≤ Q tilt E ψ := by
  obtain ⟨χ, χd, χs, χ0⟩ : ∃ χ : ℝ → ℝ, ContDiff ℝ (⊤ : ℕ∞) χ ∧ HasCompactSupport χ ∧ χ 0 = 1 := by
    let χ : ContDiffBump (0 : ℝ) := ⟨1, 2, one_pos, one_lt_two⟩
    exact ⟨χ, χ.contDiff, χ.hasCompactSupport, χ.one_of_mem_closedBall (by simp [χ])⟩
  have χc := χd.continuous
  --> χc : Continuous χ
  have χc' : Continuous (deriv χ) := χd.continuous_deriv (by simp)
  let l (δ r : ℝ) := r / √(r ^ 2 + δ)
  let f (δ : ℝ) : Polar := fun r θ => χ (δ * r ^ 2) * ψ.f (r * l δ r) θ
  let a (δ : ℝ) : Polar := fun r θ => deriv χ (δ * r ^ 2) * (δ * (2 * r)) * ψ.f (r * l δ r) θ +
    χ (δ * r ^ 2) * (ψ.a (r * l δ r) θ * (l δ r * (2 - l δ r ^ 2)))
  let b (δ : ℝ) : Polar := fun r θ => χ (δ * r ^ 2) * l δ r * ψ.b (r * l δ r) θ
  have step (δ : ℝ) (hδ : 0 < δ) : 0 ≤ J (density tilt E (f δ) (a δ) (b δ)) := by
    let u (x : Space) := χ (δ * ‖x‖ ^ 2) *
      Ψ (‖x‖ ^ 2 / √(‖x‖ ^ 2 + δ)) ((‖x‖ ^ 2 * x 0 * x 1) ^ 2 / √(‖x‖ ^ 2 + δ) ^ 4)
    have n2 : ContDiff ℝ (⊤ : ℕ∞) fun x : Space => ‖x‖ ^ 2 := contDiff_norm_sq ℝ
    have n1 := (n2.add (contDiff_const (c := δ))).sqrt fun x => by positivity
    --> n1 : ContDiff ℝ ↑⊤ fun y => √(‖y‖ ^ 2 + δ)
    have hu : ContDiff ℝ (⊤ : ℕ∞) u := (χd.comp (contDiff_const.mul n2)).mul
      (hs _ _ (n2.fun_div n1 fun x => by positivity)
        ((((n2.mul (by fun_prop)).mul (by fun_prop)).pow 2).fun_div (n1.pow 4) fun x => by positivity)
        fun x => by positivity)
    have hc : HasCompactSupport u := by
      obtain ⟨R, -, hR⟩ := χs.exists_pos_le_norm
      --> R : ℝ;  hR : ∀ (x : ℝ), R ≤ ‖x‖ → χ x = 0
      refine .intro (isCompact_closedBall 0 √(R / δ)) fun x hx => mul_eq_zero_of_left (hR _ ?_) _
      --> x : Space;  hx : x ∉ Metric.closedBall 0 √(R / δ)  ⊢ R ≤ ‖δ * ‖x‖ ^ 2‖
      rw [norm_of_nonneg (by positivity), ← div_le_iff₀' hδ]
      --> ⊢ R / δ ≤ ‖x‖ ^ 2
      exact (lt_sq_of_sqrt_lt (by simpa only [mem_closedBall_zero_iff, not_le] using hx)).le
    obtain ⟨v, hv, hQ⟩ := quarters hu hc E
    --> v : ℝ → State;  hv : ∀ (c r θ : ℝ), (v c).f r θ = u (point r (θ + c))
    --> hQ : (∫ (x : Space), gradSq u x + potential x * u x ^ 2) - E * ∫ (x : Space), u x ^ 2 = ∑ i ∈ Finset.range 4, Q tilt E (v (↑i * (π / 2) - π))
    have (i : ℕ) : Q tilt E (v (i * (π / 2) - π)) = J (density tilt E (f δ) (a δ) (b δ)) := by
      have e : (v (i * (π / 2) - π)).f = f δ := by
        funext r θ
        --> r θ : ℝ  ⊢ (v (↑i * (π / 2) - π)).f r θ = f δ r θ
        simp only [hv, u, f, l, hΨ, norm_point, sq_abs, point_zero, point_one, ← t_turn i θ]
        --> ⊢ χ (δ * r ^ 2) * Ψ (r ^ 2 / √(r ^ 2 + δ)) ((r ^ 2 * (r * cos (θ + (↑i * (π / 2) - π))) * (r * sin (θ + (↑i * (π / 2) - π)))) ^ 2 / √(r ^ 2 + δ) ^ 4) = χ (δ * r ^ 2) * Ψ (r * (r / √(r ^ 2 + δ))) ((r * (r / √(r ^ 2 + δ))) ^ 4 * t (θ + (↑i * (π / 2) - π)))
        unfold t
        --> ⊢ … = χ (δ * r ^ 2) * Ψ (r * (r / √(r ^ 2 + δ))) ((r * (r / √(r ^ 2 + δ))) ^ 4 * (cos (θ + (↑i * (π / 2) - π)) ^ 2 * sin (θ + (↑i * (π / 2) - π)) ^ 2))
        congr 2 <;> ring
      generalize v (i * (π / 2) - π) = w at e
      --> w : State;  e : w.f = f δ  ⊢ Q tilt E w = J (density tilt E (f δ) (a δ) (b δ))
      refine J_congr fun r θ hr => ?_
      --> r θ : ℝ;  hr : 0 < r  ⊢ density tilt E w.f w.a w.b r θ = density tilt E (f δ) (a δ) (b δ) r θ
      have hp : 0 < r ^ 2 + δ := by positivity
      have dl : HasDerivAt (fun r => r * l δ r) (l δ r * (2 - l δ r ^ 2)) r :=
        ((hasDerivAt_id' r).fun_mul ((hasDerivAt_id' r).fun_div
          (((hasDerivAt_pow 2 r).add_const δ).sqrt hp.ne') (by positivity))).congr_deriv
          (by simp only [l]; push_cast; field_simp; /-> ⊢ √(r ^ 2 + δ) ^ 2 + (√(r ^ 2 + δ) ^ 2 - r ^ 2) = √(r ^ 2 + δ) ^ 2 * 2 - r ^ 2 -/ ring)
      have ea : w.a r θ = a δ r θ := (e ▸ w.dr r θ).unique <|
        (((χd.differentiable (by simp) _).hasDerivAt.comp r
          ((hasDerivAt_pow 2 r).const_mul δ)).fun_mul
          ((ψ.dr _ θ).comp r dl) :).congr_deriv (by simp [a])
      have eb : w.b r θ = b δ r θ := mul_left_cancel₀ hr.ne' <| (e ▸ w.dθ r θ).unique <|
        (((ψ.dθ (r * l δ r) θ).const_mul (χ (δ * r ^ 2))).congr_deriv (by simp only [b]; /-> ⊢ χ (δ * r ^ 2) * (r * l δ r * ψ.b (r * l δ r) θ) = r * (χ (δ * r ^ 2) * l δ r * ψ.b (r * l δ r) θ) -/ ring))
      simp only [density, e, ea, eb]
    simp only [this, Finset.sum_const, Finset.card_range, nsmul_eq_mul] at hQ
    --> hQ : … = ↑4 * J (density tilt E (f δ) (a δ) (b δ))
    push_cast at hQ
    --> hQ : (∫ (x : Space), gradSq u x + potential x * u x ^ 2) - E * ∫ (x : Space), u x ^ 2 = 4 * J (density tilt E (f δ) (a δ) (b δ))
    linarith [hE u hu hc]
  refine ge_of_tendsto (x := 𝓝[>] (0 : ℝ)) ?_ (eventually_nhdsWithin_of_forall step)
  --> ⊢ Tendsto (fun x => J (density tilt E (f x) (a x) (b x))) (𝓝[>] 0) (𝓝 (Q tilt E ψ))
  obtain ⟨B, hB⟩ := χc.bounded_above_of_compact_support χs
  --> B : ℝ;  hB : ∀ (x : ℝ), ‖χ x‖ ≤ B
  obtain ⟨B', hB'⟩ := χc'.bounded_above_of_compact_support χs.deriv
  --> B' : ℝ;  hB' : ∀ (x : ℝ), ‖deriv χ x‖ ≤ B'
  have := (norm_nonneg _).trans (hB 0)
  --> this : 0 ≤ B
  have := (norm_nonneg _).trans (hB' 0)
  --> this : 0 ≤ B'
  obtain ⟨X, gX, hX⟩ := ψ.gf.nearby
  --> X : Polar;  gX : Grows (-5) X;  hX : ∀ (r x θ : ℝ), 0 ≤ r → 0 ≤ x → r - 1 ≤ x → |ψ.f x θ| ≤ X r θ
  obtain ⟨Y, gY, hY⟩ := ψ.ga.nearby
  --> Y : Polar;  gY : Grows (-5) Y;  hY : ∀ (r x θ : ℝ), 0 ≤ r → 0 ≤ x → r - 1 ≤ x → |ψ.a x θ| ≤ Y r θ
  obtain ⟨Z, gZ, hZ⟩ := ψ.gb.nearby
  --> Z : Polar;  gZ : Grows (-5) Z;  hZ : ∀ (r x θ : ℝ), 0 ≤ r → 0 ≤ x → r - 1 ≤ x → |ψ.b x θ| ≤ Z r θ
  have hM : Grows (-2) fun r θ => |r| * ((B' * (1 * (|2| * |r|)) * X r θ + B * (Y r θ * (1 * 2))) ^ 2 +
    (B * 1 * Z r θ) ^ 2 + |r ^ 4 * t θ - tilt * r - E| * (B * X r θ) ^ 2) := by grows
  refine tendsto_integral_filter_of_dominated_convergence _ (.of_forall fun δ => ?_) ?_
    hM.integrable (ae_pos.mono ?_)
  --> δ : ℝ  ⊢ AEStronglyMeasurable (fun p => density tilt E (f δ) (a δ) (b δ) p.1 p.2) quadrant
  · have {g : Polar} (h : Grows (-5) g) : Measurable fun p : ℝ × ℝ => g (p.1 * l δ p.1) p.2 :=
      h.cont.measurable.comp (f := fun p : ℝ × ℝ => (p.1 * l δ p.1, p.2)) (by fun_prop)
    have h1 := this ψ.gf
    --> h1 : Measurable fun p => ψ.f (p.1 * l δ p.1) p.2
    have h2 := this ψ.ga
    --> h2 : Measurable fun p => ψ.a (p.1 * l δ p.1) p.2
    have h3 := this ψ.gb
    --> h3 : Measurable fun p => ψ.b (p.1 * l δ p.1) p.2
    clear this
    --> this : 0 ≤ B'
    exact Measurable.aestronglyMeasurable (by simp only [density, f, a, b]; /-> ⊢ Measurable fun p => p.1 * ((deriv χ (δ * p.1 ^ 2) * (δ * (2 * p.1)) * ψ.f (p.1 * l δ p.1) p.2 + χ (δ * p.1 ^ 2) * (ψ.a (p.1 * l δ p.1) p.2 * (l δ p.1 * (2 - l δ p.1 ^ 2)))) ^ 2 + (χ (δ * p.1 ^ 2) * l δ p.1 * ψ.b (p.1 * l δ p.1) p.2) ^ 2 + (p.1 ^ 4 * t p.2 - tilt * p.1 - E) * (χ (δ * p.1 ^ 2) * ψ.f (p.1 * l δ p.1) p.2) ^ 2) -/ fun_prop)
  --> ⊢ ∀ᶠ (n : ℝ) in 𝓝[>] 0, ∀ᵐ (a_1 : ℝ × ℝ) ∂quadrant, ‖density tilt E (f n) (a n) (b n) a_1.1 a_1.2‖ ≤ |a_1.1| * ((B' * (1 * (|2| * |a_1.1|)) * X a_1.1 a_1.2 + B * (Y a_1.1 a_1.2 * (1 * 2))) ^ 2 + (B * 1 * Z a_1.1 a_1.2) ^ 2 + |a_1.1 ^ 4 * t a_1.2 - tilt * a_1.1 - E| * (B * X a_1.1 a_1.2) ^ 2)
  · filter_upwards [Ioo_mem_nhdsGT one_pos] with δ ⟨h0, h1⟩
    --> δ : ℝ;  h0 : 0 < δ;  h1 : δ < 1
    --> ⊢ ∀ᵐ (a_1 : ℝ × ℝ) ∂quadrant, ‖density tilt E (f δ) (a δ) (b δ) a_1.1 a_1.2‖ ≤ …
    filter_upwards [ae_pos] with ⟨r, θ⟩ (hr : 0 < r)
    --> r θ : ℝ;  hr : 0 < r
    --> ⊢ ‖density tilt E (f δ) (a δ) (b δ) (r, θ).1 (r, θ).2‖ ≤ |(r, θ).1| * ((B' * (1 * (|2| * |(r, θ).1|)) * X (r, θ).1 (r, θ).2 + B * (Y (r, θ).1 (r, θ).2 * (1 * 2))) ^ 2 + (B * 1 * Z (r, θ).1 (r, θ).2) ^ 2 + |(r, θ).1 ^ 4 * t (r, θ).2 - tilt * (r, θ).1 - E| * (B * X (r, θ).1 (r, θ).2) ^ 2)
    have l0 : 0 ≤ l δ r := by positivity
    have l1 : l δ r ≤ 1 := div_le_one_of_le₀ (le_sqrt_of_sq_le (by linarith)) (sqrt_nonneg _)
    have l2 : r ≤ l δ r * (r + 1) := (div_le_iff₀ (by positivity)).1 <|
      div_le_div_of_nonneg_left hr.le (by positivity) (sqrt_le_iff.2 ⟨by positivity, by linarith⟩)
    have k1 := hX r (r * l δ r) θ hr.le (by positivity) (by linarith)
    --> k1 : |ψ.f (r * l δ r) θ| ≤ X r θ
    have k2 := hY r (r * l δ r) θ hr.le (by positivity) (by linarith)
    --> k2 : |ψ.a (r * l δ r) θ| ≤ Y r θ
    have k3 := hZ r (r * l δ r) θ hr.le (by positivity) (by linarith)
    --> k3 : |ψ.b (r * l δ r) θ| ≤ Z r θ
    have := (abs_nonneg _).trans k2
    --> this : 0 ≤ Y r θ
    have k4 : |δ| ≤ 1 := abs_le.2 ⟨by linarith, h1.le⟩
    have k5 : |l δ r| ≤ 1 := abs_le.2 ⟨by linarith, l1⟩
    have k6 : |2 - l δ r ^ 2| ≤ 2 := abs_le.2 ⟨by nlinarith, by nlinarith⟩
    have k7 : |χ (δ * r ^ 2)| ≤ B := hB _
    have k8 : |deriv χ (δ * r ^ 2)| ≤ B' := hB' _
    simp only [density, norm_eq_abs, abs_mul]
    --> ⊢ |r| * |a δ r θ ^ 2 + b δ r θ ^ 2 + (r ^ 4 * t θ - tilt * r - E) * f δ r θ ^ 2| ≤ |r| * ((B' * (1 * (|2| * |r|)) * X r θ + B * (Y r θ * (1 * 2))) ^ 2 + (B * 1 * Z r θ) ^ 2 + |r ^ 4 * t θ - tilt * r - E| * (B * X r θ) ^ 2)
    refine mul_le_mul_of_nonneg_left ((abs_add_three _ _ _).trans ?_) (abs_nonneg r)
    --> ⊢ |a δ r θ ^ 2| + |b δ r θ ^ 2| + |…| ≤ … + …
    simp only [abs_mul, abs_pow, f, b]
    --> ⊢ |a δ r θ| ^ 2 + (|χ (δ * r ^ 2)| * |l δ r| * |ψ.b (r * l δ r) θ|) ^ 2 + |r ^ 4 * t θ - tilt * r - E| * (|χ (δ * r ^ 2)| * |ψ.f (r * l δ r) θ|) ^ 2 ≤ …
    gcongr
    --> ⊢ |a δ r θ| ≤ B' * (1 * (|2| * |r|)) * X r θ + B * (Y r θ * (1 * 2))
    refine (abs_add_le _ _).trans ?_
    --> ⊢ |deriv χ (δ * r ^ 2) * (δ * (2 * r)) * ψ.f (r * l δ r) θ| + |χ (δ * r ^ 2) * (ψ.a (r * l δ r) θ * (l δ r * (2 - l δ r ^ 2)))| ≤ …
    simp only [abs_mul]
    --> ⊢ |deriv χ (δ * r ^ 2)| * (|δ| * (|2| * |r|)) * |ψ.f (r * l δ r) θ| + |χ (δ * r ^ 2)| * (|ψ.a (r * l δ r) θ| * (|l δ r| * |2 - l δ r ^ 2|)) ≤ …
    gcongr
  --> ⊢ ∀ (x : ℝ × ℝ), 0 < x.1 → Tendsto (fun n => density tilt E (f n) (a n) (b n) x.1 x.2) (𝓝[>] 0) (𝓝 (density tilt E ψ.f ψ.a ψ.b x.1 x.2))
  · rintro ⟨r, θ⟩ (hr : 0 < r)
    --> r θ : ℝ;  hr : 0 < r
    --> ⊢ Tendsto (fun n => density tilt E (f n) (a n) (b n) (r, θ).1 (r, θ).2) (𝓝[>] 0) (𝓝 (density tilt E ψ.f ψ.a ψ.b (r, θ).1 (r, θ).2))
    have cl : ContinuousAt (fun δ => l δ r) 0 := continuousAt_const.div (by fun_prop) (by positivity)
    have l0 : l 0 r = 1 := by simp [l, hr.le, hr.ne']
    have {g : Polar} (h : Grows (-5) g) : ContinuousAt (fun δ => g (r * l δ r) θ) 0 :=
      h.cont.continuousAt.comp ((continuousAt_const.mul cl).prodMk continuousAt_const)
    have h1 := this ψ.gf
    --> h1 : ContinuousAt (fun δ => ψ.f (r * l δ r) θ) 0
    have h2 := this ψ.ga
    --> h2 : ContinuousAt (fun δ => ψ.a (r * l δ r) θ) 0
    have h3 := this ψ.gb
    --> h3 : ContinuousAt (fun δ => ψ.b (r * l δ r) θ) 0
    clear this
    --> this : 0 ≤ B'
    have : ContinuousAt (fun δ => density tilt E (f δ) (a δ) (b δ) r θ) 0 := by
      simp only [density, f, a, b]; /-> ⊢ ContinuousAt (fun δ => r * ((deriv χ (δ * r ^ 2) * (δ * (2 * r)) * ψ.f (r * l δ r) θ + χ (δ * r ^ 2) * (ψ.a (r * l δ r) θ * (l δ r * (2 - l δ r ^ 2)))) ^ 2 + (χ (δ * r ^ 2) * l δ r * ψ.b (r * l δ r) θ) ^ 2 + (r ^ 4 * t θ - tilt * r - E) * (χ (δ * r ^ 2) * ψ.f (r * l δ r) θ) ^ 2)) 0 -/ fun_prop
    convert this.tendsto.mono_left nhdsWithin_le_nhds using 2
    --> ⊢ density tilt E ψ.f ψ.a ψ.b (r, θ).1 (r, θ).2 = density tilt E (f 0) (a 0) (b 0) r θ
    norm_num [density, f, a, b, l0, χ0]

/-! ## 5. The functions `rⁿ qᵐ / Dᵏ`: how `H` acts on them, and how their integrals are related -/

open Numerics
local notation "α" => Numerics.alpha
local notation "β" => Numerics.beta

lemma alpha_pos : 0 < α := by norm_num [alpha]
lemma beta_pos : 0 < β := by norm_num [Numerics.beta]

def D (r q : ℝ) : ℝ := 1 + α * r ^ 2 + β * q

lemma D_pos (r : ℝ) {q : ℝ} (hq : 0 ≤ q) : 0 < D r q := by
  have := alpha_pos; have := beta_pos; unfold D; /-> this✝ : 0 < α;  this : 0 < β  ⊢ 0 < 1 + α * r ^ 2 + β * q -/ positivity

lemma q_nonneg (r θ : ℝ) : 0 ≤ r ^ 4 * t θ := by have := t_nonneg θ; /-> this : 0 ≤ t θ -/ positivity

def w (r θ : ℝ) : ℝ := (D r (r ^ 4 * t θ))⁻¹

lemma w_pos (r θ : ℝ) : 0 < w r θ := inv_pos.2 (D_pos r (q_nonneg r θ))

lemma D_mul_w (r θ : ℝ) : (1 + α * r ^ 2 + β * (r ^ 4 * t θ)) * w r θ = 1 :=
  mul_inv_cancel₀ (D_pos r (q_nonneg r θ)).ne'

def φ (n m k : ℕ) : Polar := fun r θ => r ^ n * (r ^ 4 * t θ) ^ m * w r θ ^ k

lemma grows_φ (n m k : ℕ) (h : m ≤ k) : Grows (n + 2 * m - 2 * k) (φ n m k) := by
  have ha := alpha_pos; have hb := beta_pos
  --> ha : 0 < α;  hb : 0 < β
  have h1 : Grows (-2) w := by
    refine ⟨Continuous.inv₀ (by unfold D; fun_prop) fun p => (D_pos _ (q_nonneg _ _)).ne',
      2 + 2 / α, by positivity, fun r θ hr => ?_⟩
    --> r θ : ℝ;  hr : 0 ≤ r  ⊢ |w r θ| ≤ (2 + 2 / α) * (1 + r) ^ (-2)
    have hw := w_pos r θ; have := t_nonneg θ
    --> hw : 0 < w r θ;  this : 0 ≤ t θ
    rw [zpow_neg, zpow_ofNat, le_mul_inv_iff₀ (by positivity), abs_of_pos hw]
    --> ⊢ w r θ * (1 + r) ^ 2 ≤ 2 + 2 / α
    have k1 : 0 ≤ β * (r ^ 4 * t θ) * w r θ := by positivity
    have k2 : 0 ≤ α * r ^ 2 * w r θ := by positivity
    have : 2 * r ^ 2 * w r θ ≤ 2 / α := (le_div_iff₀ ha).2 (by linarith [D_mul_w r θ])
    linarith [D_mul_w r θ, mul_nonneg hw.le (sq_nonneg (r - 1))]
  have h2 : Grows 0 fun r θ => r ^ 4 * t θ * w r θ := by
    refine (Grows.const (1 / β)).of_le (Continuous.mul (by fun_prop) h1.cont) fun r θ => ?_
    --> r θ : ℝ  ⊢ |r ^ 4 * t θ * w r θ| ≤ 1 / β
    have hw := w_pos r θ; have := t_nonneg θ
    --> hw : 0 < w r θ;  this : 0 ≤ t θ
    rw [abs_of_nonneg (by positivity), le_div_iff₀ hb]
    --> ⊢ r ^ 4 * t θ * w r θ * β ≤ 1
    linarith [D_mul_w r θ, (by positivity : 0 ≤ α * r ^ 2 * w r θ)]
  obtain ⟨j, rfl⟩ := Nat.exists_eq_add_of_le h
  --> j : ℕ;  h : m ≤ m + j  ⊢ Grows (↑n + 2 * ↑m - 2 * ↑(m + j)) (φ n m (m + j))
  convert ((Grows.radius.pow n).mul (h2.pow m)).mul (h1.pow j) using 1
  --> ⊢ ↑n + 2 * ↑m - 2 * ↑(m + j) = 1 * ↑n + 0 * ↑m + -2 * ↑j
  · omega
  --> ⊢ φ n m (m + j) = fun r θ => r ^ n * (r ^ 4 * t θ * w r θ) ^ m * w r θ ^ j
  · funext r θ; unfold φ; /-> r θ : ℝ  ⊢ r ^ n * (r ^ 4 * t θ) ^ m * w r θ ^ (m + j) = r ^ n * (r ^ 4 * t θ * w r θ) ^ m * w r θ ^ j -/ ring

macro_rules | `(tactic| count) => `(tactic| ((with_reducible apply grows_φ); omega))

/-- The partial derivatives with respect to `r` and `q`, and the polar components of the gradient. -/
def φr (n m k : ℕ) : Polar := fun r θ => n * φ (n - 1) m k r θ - 2 * k * α * φ (n + 1) m (k + 1) r θ
def φq (n m k : ℕ) : Polar := fun r θ => m * φ n (m - 1) k r θ - k * β * φ n m (k + 1) r θ
def φa (n m k : ℕ) : Polar := fun r θ => φr n m k r θ + 4 * t θ * r ^ 3 * φq n m k r θ
def φb (n m k : ℕ) : Polar := fun r θ => r ^ 3 * t' θ * φq n m k r θ

lemma chain_rule (n m k : ℕ) {x y : ℝ → ℝ} {x' y' z : ℝ} (hx : HasDerivAt x x' z)
    (hy : HasDerivAt y y' z) : HasDerivAt (fun z => φ n m k (x z) (y z))
      (x' * φa n m k (x z) (y z) + y' * (x z * φb n m k (x z) (y z))) z := by
  have hq := (hx.fun_pow 4).fun_mul ((t_deriv _).comp z hy)
  --> hq : HasDerivAt (fun i => x i ^ 4 * (t ∘ y) i) (↑4 * x z ^ (4 - 1) * x' * (t ∘ y) z + x z ^ 4 * (t' (y z) * y')) z
  have hD := (((hx.fun_pow 2).const_mul α).const_add 1).fun_add (hq.const_mul β)
  --> hD : HasDerivAt (fun i => 1 + α * x i ^ 2 + β * (x i ^ 4 * (t ∘ y) i)) (α * (↑2 * x z ^ (2 - 1) * x') + β * (↑4 * x z ^ (4 - 1) * x' * (t ∘ y) z + x z ^ 4 * (t' (y z) * y'))) z
  have hw : HasDerivAt (fun z => w (x z) (y z)) (-_ * w (x z) (y z) ^ 2) z :=
    (hD.fun_inv (D_pos _ (q_nonneg _ _)).ne').congr_deriv (by rw [div_eq_mul_inv, ← inv_pow]; /-> ⊢ -(α * (↑2 * x z ^ (2 - 1) * x') + β * (↑4 * x z ^ (4 - 1) * x' * (t ∘ y) z + x z ^ 4 * (t' (y z) * y'))) * (1 + α * x z ^ 2 + β * (x z ^ 4 * (t ∘ y) z))⁻¹ ^ 2 = -?m.131 * w (x z) (y z) ^ 2 -/ rfl)
  --> hw : HasDerivAt (fun z => w (x z) (y z)) (-(α * (↑2 * x z ^ (2 - 1) * x') + β * (↑4 * x z ^ (4 - 1) * x' * (t ∘ y) z + x z ^ 4 * (t' (y z) * y'))) * w (x z) (y z) ^ 2) z
  refine (((hx.fun_pow n).fun_mul (hq.fun_pow m)).fun_mul (hw.fun_pow k)).congr_deriv ?_
  rcases k with _ | k <;> simp only [φa, φb, φr, φq, φ, Function.comp] <;> push_cast <;> ring

lemma φ_dr (n m k : ℕ) (r θ : ℝ) : HasDerivAt (fun r => φ n m k r θ) (φa n m k r θ) r := by
  simpa using chain_rule n m k (hasDerivAt_id' r) (hasDerivAt_const r θ)

lemma φ_dθ (n m k : ℕ) (r θ : ℝ) : HasDerivAt (fun θ => φ n m k r θ) (r * φb n m k r θ) θ := by
  simpa using chain_rule n m k (hasDerivAt_const θ r) (hasDerivAt_id' θ)

/-- `H (rⁿ qᵐ / Dᵏ) = H₀ / Dᵏ + k H₁ / Dᵏ⁺¹ - k (k + 1) H₂ / Dᵏ⁺²`. -/
def H₀ (r q : ℝ) (n m : ℕ) : ℝ := (q - s * r) * r ^ n * q ^ m -
  n * (n + 8 * m) * r ^ (n - 2) * q ^ m - 2 * m * (2 * m - 1) * r ^ (n + 2) * q ^ (m - 1)
def H₁ (r q : ℝ) (n m : ℕ) : ℝ := (4 * α * (n + 4 * m + 1) + β * (8 * m + 2) * r ^ 2) * r ^ n * q ^ m +
  8 * β * n * r ^ (n - 2) * q ^ (m + 1)
def H₂ (r q : ℝ) (n m : ℕ) : ℝ :=
  4 * (α ^ 2 * r ^ 2 + 4 * α * β * q + β ^ 2 * r ^ 2 * q) * r ^ n * q ^ m
def Hφ (n m k : ℕ) : Polar := fun r θ => H₀ r (r ^ 4 * t θ) n m * w r θ ^ k +
  k * H₁ r (r ^ 4 * t θ) n m * w r θ ^ (k + 1) - k * (k + 1) * H₂ r (r ^ 4 * t θ) n m * w r θ ^ (k + 2)

/-- `f` is a state and `H f = h`. -/
def Image (f h : Polar) : Prop := ∃ ψ : State, ψ.f = f ∧ Acts s ψ h

lemma image_φ (n m k : ℕ) (hn : n ≠ 1) (h : n + 2 * m + 12 ≤ 2 * k) : Image (φ n m k) (Hφ n m k) := by
  have ga : Grows (-5) (φa n m k) := by unfold φa φr φq; /-> ⊢ Grows (-5) fun r θ => ↑n * φ (n - 1) m k r θ - 2 * ↑k * α * φ (n + 1) m (k + 1) r θ + 4 * t θ * r ^ 3 * (↑m * φ n (m - 1) k r θ - ↑k * β * φ n m (k + 1) r θ) -/ grows
  have gb : Grows (-5) (φb n m k) := by unfold φb φq; /-> ⊢ Grows (-5) fun r θ => r ^ 3 * t' θ * (↑m * φ n (m - 1) k r θ - ↑k * β * φ n m (k + 1) r θ) -/ grows
  have gh : Grows (-5) (Hφ n m k) := by
    have : Grows (-5) fun r θ => (r ^ 4 * t θ - s * r) * φ n m k r θ -
      n * (n + 8 * m) * φ (n - 2) m k r θ - 2 * m * (2 * m - 1) * φ (n + 2) (m - 1) k r θ +
      k * ((4 * α * (n + 4 * m + 1) + β * (8 * m + 2) * r ^ 2) * φ n m (k + 1) r θ +
        8 * β * n * φ (n - 2) (m + 1) (k + 1) r θ) - k * (k + 1) * 4 * (α ^ 2 * φ (n + 2) m (k + 2) r θ +
        (4 * α * β + β ^ 2 * r ^ 2) * φ n (m + 1) (k + 2) r θ) := by grows
    convert this using 1
    --> ⊢ Hφ n m k = fun r θ => (r ^ 4 * t θ - s * r) * φ n m k r θ - ↑n * (↑n + 8 * ↑m) * φ (n - 2) m k r θ - 2 * ↑m * (2 * ↑m - 1) * φ (n + 2) (m - 1) k r θ + ↑k * ((4 * α * (↑n + 4 * ↑m + 1) + β * (8 * ↑m + 2) * r ^ 2) * φ n m (k + 1) r θ + 8 * β * ↑n * φ (n - 2) (m + 1) (k + 1) r θ) - ↑k * (↑k + 1) * 4 * (α ^ 2 * φ (n + 2) m (k + 2) r θ + (4 * α * β + β ^ 2 * r ^ 2) * φ n (m + 1) (k + 2) r θ)
    funext r θ
    --> r θ : ℝ  ⊢ Hφ n m k r θ = …
    simp only [Hφ, H₀, H₁, H₂, φ]
    ring
  refine ⟨⟨φ n m k, _, _, by grows, ga, gb, φ_dr n m k, φ_dθ n m k⟩, rfl, gh, fun v => ?_⟩
  --> v : State
  --> ⊢ HasJ (fun r θ => r * (v.a r θ * { f := φ n m k, a := φa n m k, b := φb n m k, gf := ⋯, ga := ga, gb := gb, dr := ⋯, dθ := ⋯ }.a r θ + v.b r θ * { f := φ n m k, a := φa n m k, b := φb n m k, gf := ⋯, ga := ga, gb := gb, dr := ⋯, dθ := ⋯ }.b r θ + v.f r θ * ((r ^ 4 * t θ - s * r) * { f := φ n m k, a := φa n m k, b := φb n m k, gf := ⋯, ga := ga, gb := gb, dr := ⋯, dθ := ⋯ }.f r θ - Hφ n m k r θ))) 0
  let aa : Polar := fun r θ => n * φa (n - 1) m k r θ - 2 * k * α * φa (n + 1) m (k + 1) r θ +
    (4 * t θ * (3 * r ^ 2) * φq n m k r θ +
      4 * t θ * r ^ 3 * (m * φa n (m - 1) k r θ - k * β * φa n m (k + 1) r θ))
  let bb : Polar := fun r θ => r ^ 3 * (2 - 16 * t θ) * φq n m k r θ +
    r ^ 7 * (4 * t θ * (1 - 4 * t θ)) * (m * φq n (m - 1) k r θ - k * β * φq n m (k + 1) r θ)
  have da (r θ : ℝ) : HasDerivAt (fun r => φa n m k r θ) (aa r θ) r :=
    (((φ_dr ..).const_mul _).fun_sub ((φ_dr ..).const_mul _)).fun_add
      (((hasDerivAt_pow 3 r).const_mul _).fun_mul
        (((φ_dr ..).const_mul _).fun_sub ((φ_dr ..).const_mul _)))
  have db (r θ : ℝ) : HasDerivAt (fun θ => φb n m k r θ) (bb r θ) θ :=
    (((t'_deriv θ).const_mul _).fun_mul
      (((φ_dθ ..).const_mul _).fun_sub ((φ_dθ ..).const_mul _))).congr_deriv
      (by simp only [bb, ← t'_sq, φb, φq]; /-> r θ : ℝ  ⊢ (long) -/ ring)
  have gq (a b c : ℕ) (h : a + 2 * b + 12 ≤ 2 * c) : Grows (-12) (φq a b c) := by unfold φq; /-> ⊢ Grows (-12) fun r θ => ↑b * φ a (b - 1) c r θ - ↑c * β * φ a b (c + 1) r θ -/ grows
  have gA (a b c : ℕ) (h : a + 2 * b + 12 ≤ 2 * c) : Grows (-9) (φa a b c) := by
    have := gq a b c h
    --> this : Grows (-12) (φq a b c)
    unfold φa φr; /-> ⊢ Grows (-9) fun r θ => ↑a * φ (a - 1) b c r θ - 2 * ↑c * α * φ (a + 1) b (c + 1) r θ + 4 * t θ * r ^ 3 * φq a b c r θ -/ grows
  have := gq n m k h
  --> this : Grows (-12) (φq n m k)
  have gaa : Grows 0 aa := by
    have := gA (n - 1) m k (by omega)
    --> this : Grows (-9) (φa (n - 1) m k)
    have := gA (n + 1) m (k + 1) (by omega)
    --> this : Grows (-9) (φa (n + 1) m (k + 1))
    have := gA n (m - 1) k (by omega)
    --> this : Grows (-9) (φa n (m - 1) k)
    have := gA n m (k + 1) (by omega)
    --> this : Grows (-9) (φa n m (k + 1))
    simp only [aa]; /-> ⊢ Grows 0 fun r θ => ↑n * φa (n - 1) m k r θ - 2 * ↑k * α * φa (n + 1) m (k + 1) r θ + (4 * t θ * (3 * r ^ 2) * φq n m k r θ + 4 * t θ * r ^ 3 * (↑m * φa n (m - 1) k r θ - ↑k * β * φa n m (k + 1) r θ)) -/ grows
  have gbb : Grows 0 bb := by
    have := gq n (m - 1) k (by omega)
    --> this : Grows (-12) (φq n (m - 1) k)
    have := gq n m (k + 1) (by omega)
    --> this : Grows (-12) (φq n m (k + 1))
    simp only [bb]; /-> ⊢ Grows 0 fun r θ => r ^ 3 * (2 - 16 * t θ) * φq n m k r θ + r ^ 7 * (4 * t θ * (1 - 4 * t θ)) * (↑m * φq n (m - 1) k r θ - ↑k * β * φq n m (k + 1) r θ) -/ grows
  have laplace (r θ : ℝ) : φa n m k r θ + r * aa r θ + bb r θ =
      r * ((r ^ 4 * t θ - s * r) * φ n m k r θ - Hφ n m k r θ) := by
    simp only [aa, bb, Hφ, H₀, H₁, H₂, φa, φr, φq, φ]
    clear * - hn
    rcases n with _ | _ | n <;> [skip; exact absurd rfl hn; skip] <;>
      rcases m with _ | _ | m <;> push_cast <;> ring
  clear_value aa bb
  have h1 := hasJ_dr (fun r θ => ((hasDerivAt_id' r).fun_mul (v.dr r θ)).fun_mul (da r θ))
    (by simp) (by grows) (by grows)
  --> h1 : HasJ (fun r θ => (1 * v.f r θ + r * v.a r θ) * φa n m k r θ + r * v.f r θ * aa r θ) 0
  have h2 := hasJ_dθ (fun r θ => (v.dθ r θ).fun_mul (db r θ)) (by simp [φb, t']) (by grows)
  --> h2 : HasJ (fun r θ => r * v.b r θ * φb n m k r θ + v.f r θ * bb r θ) 0
  convert h1.add 1 h2 using 1
  --> ⊢ … = fun r θ => (1 * v.f r θ + r * v.a r θ) * φa n m k r θ + r * v.f r θ * aa r θ + 1 * (r * v.b r θ * φb n m k r θ + v.f r θ * bb r θ)
  · funext r θ
    --> r θ : ℝ  ⊢ (long)
    linear_combination -v.f r θ * laplace r θ
  --> ⊢ 0 = 0 + 1 * 0
  · simp

/-- The integral of `rⁿ qᵐ / Dᵏ` over the quadrant. -/
def M (n m k : ℕ) : ℝ := J (φ (n + 1) m k)

lemma hasJ_M (n m k : ℕ) (h : n + 2 * m + 3 ≤ 2 * k := by omega) : HasJ (φ (n + 1) m k) (M n m k) :=
  ⟨by grows, rfl⟩

lemma hasJ_zero : HasJ (fun _ _ => 0) 0 := ⟨⟨continuous_const, 0, le_rfl, by simp⟩, by simp [J]⟩

/-- `D / Dᵏ⁺¹ = 1 / Dᵏ`. -/
lemma M_denominator (n m k : ℕ) (h : n + 2 * m + 3 ≤ 2 * k := by omega) :
    M n m k = M n m (k + 1) + α * M (n + 2) m (k + 1) + β * M n (m + 1) (k + 1) :=
  (hasJ_M n m k).eq (((hasJ_M n m (k + 1)).add α (hasJ_M (n + 2) m (k + 1))).add β
    (hasJ_M n (m + 1) (k + 1))) fun r θ _ => by
      --> ⊢ φ (n + 1) m k r θ = φ (n + 1) m (k + 1) r θ + α * φ (n + 2 + 1) m (k + 1) r θ + β * φ (n + 1) (m + 1) (k + 1) r θ
      linear_combination (norm := (unfold φ; ring)) -φ (n + 1) m k r θ * D_mul_w r θ

/-- Integration by parts in `r`. -/
lemma M_radial (n m k : ℕ) (h : n + 2 * m + 3 ≤ 2 * k := by omega) :
    (n / 2 + 2 * m + 1) * M n m k = k * (α * M (n + 2) m (k + 1) + 2 * β * M n (m + 1) (k + 1)) := by
  have h1 := ((hasJ_zero.add (n + 4 * m + 2) (hasJ_M n m k)).add (-2 * k * α)
    (hasJ_M (n + 2) m (k + 1))).add (-4 * k * β) (hasJ_M n (m + 1) (k + 1))
  --> h1 : HasJ (fun r θ => 0 + (↑n + 4 * ↑m + 2) * φ (n + 1) m k r θ + -2 * ↑k * α * φ (n + 2 + 1) m (k + 1) r θ + -4 * ↑k * β * φ (n + 1) (m + 1) (k + 1) r θ) (0 + (↑n + 4 * ↑m + 2) * M n m k + -2 * ↑k * α * M (n + 2) m (k + 1) + -4 * ↑k * β * M n (m + 1) (k + 1))
  have h2 := hasJ_dr (fun r θ => (φ_dr (n + 2) m k r θ).congr_deriv (by
    --> r θ : ℝ
    --> ⊢ φa (n + 2) m k r θ = 0 + (↑n + 4 * ↑m + 2) * φ (n + 1) m k r θ + -2 * ↑k * α * φ (n + 2 + 1) m (k + 1) r θ + -4 * ↑k * β * φ (n + 1) (m + 1) (k + 1) r θ
    rcases m with _ | m <;> simp only [φa, φr, φq, φ] <;> push_cast <;> ring))
    (by simp [φ]) (by grows) h1.1
  --> h2 : HasJ (fun r θ => 0 + (↑n + 4 * ↑m + 2) * φ (n + 1) m k r θ + -2 * ↑k * α * φ (n + 2 + 1) m (k + 1) r θ + -4 * ↑k * β * φ (n + 1) (m + 1) (k + 1) r θ) 0
  linarith [h1.2.symm.trans h2.2]

/-- Integration by parts in `θ`. -/
lemma M_angular (n m k : ℕ) (h : n + 2 * m + 7 ≤ 2 * k := by omega) :
    (2 * m + 1) * M (n + 4) m k - 8 * (m + 1) * M n (m + 1) k =
      2 * k * β * (M (n + 4) (m + 1) (k + 1) - 4 * M n (m + 2) (k + 1)) := by
  have h1 := (((hasJ_zero.add (4 * m + 2) (hasJ_M (n + 4) m k)).add (-16 * (m + 1))
    (hasJ_M n (m + 1) k)).add (-4 * k * β) (hasJ_M (n + 4) (m + 1) (k + 1))).add (16 * k * β)
    (hasJ_M n (m + 2) (k + 1))
  --> h1 : HasJ (fun r θ => 0 + (4 * ↑m + 2) * φ (n + 4 + 1) m k r θ + -16 * (↑m + 1) * φ (n + 1) (m + 1) k r θ + -4 * ↑k * β * φ (n + 4 + 1) (m + 1) (k + 1) r θ + 16 * ↑k * β * φ (n + 1) (m + 2) (k + 1) r θ) (0 + (4 * ↑m + 2) * M (n + 4) m k + -16 * (↑m + 1) * M n (m + 1) k + -4 * ↑k * β * M (n + 4) (m + 1) (k + 1) + 16 * ↑k * β * M n (m + 2) (k + 1))
  have h2 := hasJ_dθ (fun r θ => ((t'_deriv θ).fun_mul (φ_dθ (n + 5) m k r θ)).congr_deriv (by
    --> r θ : ℝ
    --> ⊢ (2 - 16 * t θ) * φ (n + 5) m k r θ + t' θ * (r * φb (n + 5) m k r θ) = 0 + (4 * ↑m + 2) * φ (n + 4 + 1) m k r θ + -16 * (↑m + 1) * φ (n + 1) (m + 1) k r θ + -4 * ↑k * β * φ (n + 4 + 1) (m + 1) (k + 1) r θ + 16 * ↑k * β * φ (n + 1) (m + 2) (k + 1) r θ
    linear_combination (norm := skip) r ^ 4 * φq (n + 5) m k r θ * t'_sq θ
    --> ⊢ … + r ^ 4 * φq (n + 5) m k r θ * (4 * t θ * (1 - 4 * t θ)) - (… + r ^ 4 * φq (n + 5) m k r θ * t' θ ^ 2) = 0
    rcases m with _ | m <;> simp only [φb, φq, φ] <;> push_cast <;> ring)) (by simp [t']) h1.1
  --> h2 : HasJ (fun r θ => 0 + (4 * ↑m + 2) * φ (n + 4 + 1) m k r θ + -16 * (↑m + 1) * φ (n + 1) (m + 1) k r θ + -4 * ↑k * β * φ (n + 4 + 1) (m + 1) (k + 1) r θ + 16 * ↑k * β * φ (n + 1) (m + 2) (k + 1) r θ) 0
  linarith [h1.2.symm.trans h2.2]

/-! ## 6. The recurrences of `numerics.py` give the moments -/

/-- The moments, rescaled so that the recurrences are simple. -/
def G (n m k : ℕ) : ℝ := (k - 1).factorial * α ^ (n / 2) * β ^ m * M n m k

lemma fact_step {k : ℕ} (h : k ≠ 0) : (k.factorial : ℝ) = k * (k - 1).factorial := by
  exact_mod_cast (Nat.mul_factorial_pred h).symm

lemma G_q (n m k : ℕ) (h : n + 2 * m + 3 ≤ 2 * k := by omega) :
    2 * G n (m + 1) (k + 1) = (n / 2 + 2 * m + 1) * G n m k - G (n + 2) m (k + 1) := by
  simp only [G, Nat.add_sub_cancel, Nat.add_div_right _ two_pos, fact_step (k := k) (by omega)]
  --> ⊢ 2 * (↑k * ↑(k - 1).factorial * α ^ (n / 2) * β ^ (m + 1) * M n (m + 1) (k + 1)) = (↑n / 2 + 2 * ↑m + 1) * (↑(k - 1).factorial * α ^ (n / 2) * β ^ m * M n m k) - ↑k * ↑(k - 1).factorial * α ^ (n / 2 + 1) * β ^ m * M (n + 2) m (k + 1)
  linear_combination -((k - 1).factorial * α ^ (n / 2) * β ^ m) * M_radial n m k

lemma G_k (n m k : ℕ) (h : n + 2 * m + 3 ≤ 2 * k := by omega) :
    2 * G n m (k + 1) = (2 * k - (n / 2 + 2 * m + 1)) * G n m k - G (n + 2) m (k + 1) := by
  simp only [G, Nat.add_sub_cancel, Nat.add_div_right _ two_pos, fact_step (k := k) (by omega)]
  --> ⊢ 2 * (↑k * ↑(k - 1).factorial * α ^ (n / 2) * β ^ m * M n m (k + 1)) = (2 * ↑k - (↑n / 2 + 2 * ↑m + 1)) * (↑(k - 1).factorial * α ^ (n / 2) * β ^ m * M n m k) - ↑k * ↑(k - 1).factorial * α ^ (n / 2 + 1) * β ^ m * M (n + 2) m (k + 1)
  linear_combination ((k - 1).factorial * α ^ (n / 2) * β ^ m) *
    (M_radial n m k - 2 * k * M_denominator n m k)

lemma G_qk (n m k : ℕ) (h : n + 2 * m + 3 ≤ 2 * k := by omega) :
    4 * G n (m + 1) (k + 2) = (n / 2 + 2 * m + 1) * (2 * k - (n / 2 + 2 * m + 1)) * G n m k -
      (2 * k + 1) * G (n + 2) m (k + 1) + G (n + 4) m (k + 2) := by
  linear_combination (norm := (push_cast; ring)) 2 * G_q n m (k + 1) +
    (n / 2 + 2 * m + 1) * G_k n m k - G_k (n + 2) m (k + 1)

lemma G_angular (n m k : ℕ) (h : n + 2 * m + 7 ≤ 2 * k := by omega) :
    G (n + 6) m (k + 1) - 4 * α ^ 2 / β * G (n + 2) (m + 1) (k + 1) =
      (n / 2 + 2) * G (n + 4) m k - (n / 2 + 1) * (4 * α ^ 2 / β) * G n (m + 1) k := by
  have : (2 * m + 1) * G (n + 4) m k - 2 * (m + 1) * (4 * α ^ 2 / β) * G n (m + 1) k =
      2 * (G (n + 4) (m + 1) (k + 1) - 4 * α ^ 2 / β * G n (m + 2) (k + 1)) := by
    have := beta_pos
    --> this : 0 < β
    simp only [G, Nat.add_sub_cancel, (by omega : (n + 4) / 2 = n / 2 + 2), fact_step (k := k) (by omega)]
    --> ⊢ (2 * ↑m + 1) * (↑(k - 1).factorial * α ^ (n / 2 + 2) * β ^ m * M (n + 4) m k) - 2 * (↑m + 1) * (4 * α ^ 2 / β) * (↑(k - 1).factorial * α ^ (n / 2) * β ^ (m + 1) * M n (m + 1) k) = 2 * (↑k * ↑(k - 1).factorial * α ^ (n / 2 + 2) * β ^ (m + 1) * M (n + 4) (m + 1) (k + 1) - 4 * α ^ 2 / β * (↑k * ↑(k - 1).factorial * α ^ (n / 2) * β ^ (m + 2) * M n (m + 2) (k + 1)))
    linear_combination (norm := (field_simp; ring))
      ((k - 1).factorial * α ^ (n / 2 + 2) * β ^ m) * M_angular n m k
  linear_combination (norm := (push_cast; ring)) this + G_q (n + 4) m k - 4 * α ^ 2 / β * G_q n (m + 1) k

/-- The four integrals that `step` relates. -/
def link (n m k o : ℕ) : ℝ :=
  if o = 0 then G n m k else if o = 1 then G (n + 2) m (k + 1)
  else if o = 2 then G (n + 4) m (k + 2) - 4 * α ^ 2 / β * G n (m + 1) (k + 2) else G (n + 4) m (k + 2)

lemma G_pos (n m k : ℕ) (h : n + 2 * m + 3 ≤ 2 * k := by omega) : 0 < G n m k := by
  have := alpha_pos; have := beta_pos
  --> this✝ : 0 < α;  this : 0 < β
  refine mul_pos (by positivity) (J_pos (hasJ_M n m k).1 fun r θ hr hθ => ?_)
  --> r θ : ℝ;  hr : 0 < r;  hθ : θ ∈ Ioo 0 (π / 2)  ⊢ 0 < φ (n + 1) m k r θ
  have := w_pos r θ
  --> this : 0 < w r θ
  have := sin_pos_of_pos_of_lt_pi hθ.1 (by linarith [hθ.2, pi_pos])
  --> this : 0 < sin θ
  have := cos_pos_of_mem_Ioo ⟨by linarith [hθ.1, pi_pos], hθ.2⟩
  --> this : 0 < cos θ
  unfold φ t; /-> ⊢ 0 < r ^ (n + 1) * (r ^ 4 * (cos θ ^ 2 * sin θ ^ 2)) ^ m * w r θ ^ k -/ positivity

lemma link_nonneg (n m k o : ℕ) (h : n + 2 * m + 3 ≤ 2 * k) : 0 ≤ link n m k o := by
  have := alpha_pos; have := beta_pos
  --> this✝ : 0 < α;  this : 0 < β
  unfold link
  --> ⊢ 0 ≤ if o = 0 then G n m k else if o = 1 then G (n + 2) m (k + 1) else if o = 2 then G (n + 4) m (k + 2) - 4 * α ^ 2 / β * G n (m + 1) (k + 2) else G (n + 4) m (k + 2)
  split_ifs <;> try exact (G_pos _ _ _).le
  --> h✝² : ¬o = 0;  h✝¹ : ¬o = 1;  h✝ : o = 2
  --> ⊢ 0 ≤ G (n + 4) m (k + 2) - 4 * α ^ 2 / β * G n (m + 1) (k + 2)
  have := ((hasJ_M (n + 4) m (k + 2)).add (-4) (hasJ_M n (m + 1) (k + 2))).nonneg fun r θ hr => by
    --> r θ : ℝ;  hr : 0 < r  ⊢ 0 ≤ φ (n + 4 + 1) m (k + 2) r θ + -4 * φ (n + 1) (m + 1) (k + 2) r θ
    have := w_pos r θ; have := t_nonneg θ
    --> this✝ : 0 < w r θ;  this : 0 ≤ t θ
    have h1 : 0 ≤ φ (n + 5) m (k + 2) r θ := by unfold φ; /-> ⊢ 0 ≤ r ^ (n + 5) * (r ^ 4 * t θ) ^ m * w r θ ^ (k + 2) -/ positivity
    have h2 : 0 ≤ 1 - 4 * t θ := by
      have := sin_sq_le_one (2 * θ); rw [sin_two_mul] at this; unfold t; /-> this : (2 * sin θ * cos θ) ^ 2 ≤ 1  ⊢ 0 ≤ 1 - 4 * (cos θ ^ 2 * sin θ ^ 2) -/ linarith
    exact (mul_nonneg h1 h2).trans (le_of_eq (by unfold φ; /-> ⊢ r ^ (n + 5) * (r ^ 4 * t θ) ^ m * w r θ ^ (k + 2) * (1 - 4 * t θ) = r ^ (n + 4 + 1) * (r ^ 4 * t θ) ^ m * w r θ ^ (k + 2) + -4 * (r ^ (n + 1) * (r ^ 4 * t θ) ^ (m + 1) * w r θ ^ (k + 2)) -/ ring))
  --> this : 0 ≤ M (n + 4) m (k + 2) + -4 * M n (m + 1) (k + 2)
  refine (mul_nonneg (by positivity : 0 ≤ (k + 2 - 1).factorial * α ^ (n / 2 + 2) * β ^ m) this).trans
    (le_of_eq ?_)
  --> ⊢ ↑(k + 2 - 1).factorial * α ^ (n / 2 + 2) * β ^ m * (M (n + 4) m (k + 2) + -4 * M n (m + 1) (k + 2)) = …
  simp only [G, (by omega : (n + 4) / 2 = n / 2 + 2)]
  --> ⊢ … = ↑(k + 2 - 1).factorial * α ^ (n / 2 + 2) * β ^ m * M (n + 4) m (k + 2) - 4 * α ^ 2 / β * (↑(k + 2 - 1).factorial * α ^ (n / 2) * β ^ (m + 1) * M n (m + 1) (k + 2))
  field_simp
  --> ⊢ α ^ (n / 2 + 2) * β ^ m * (M (n + 4) m (k + 2) + -(4 * M n (m + 1) (k + 2))) * β = α ^ (n / 2 + 2) * β ^ m * M (n + 4) m (k + 2) * β - 4 * M n (m + 1) (k + 2) * α ^ 2 * α ^ (n / 2) * β ^ (m + 1)
  ring

lemma link_step (n m k o : ℕ) (h : n + 2 * m + 3 ≤ 2 * k) : link n m k o =
    step n m k (link n (m + 1) (k + 2) 0) (link n (m + 1) (k + 2) 1) (link n (m + 1) (k + 2) 2) o := by
  have h' : (n + 2 * m + 3 : ℝ) ≤ 2 * k := by exact_mod_cast h
  have hn : (0 : ℝ) ≤ n := n.cast_nonneg
  unfold step
  extract_lets z p u c b a
  --> z p u c b a : ℝ  ⊢ link n m k o = if o = 0 then a else if o = 1 then b else if o = 2 then u else c
  have hu : u = G (n + 4) m (k + 2) - z * G n (m + 1) (k + 2) := by
    refine div_eq_of_eq_mul (mul_pos (by positivity) (by simp only [p]; linarith)).ne' ?_
    --> ⊢ 4 * link n (m + 1) (k + 2) 2 + z * ((2 * ↑k + 2 - ↑n / 2) * link n (m + 1) (k + 2) 0 - link n (m + 1) (k + 2) 1) = (G (n + 4) m (k + 2) - z * G n (m + 1) (k + 2)) * ((2 * ↑m + 1) * (2 * ↑k - p - ↑n / 2))
    linear_combination (norm := (simp [link, z, p]; ring)) G_qk (n + 4) m (k + 2) -
      z * G_qk n (m + 1) (k + 2) + G_angular (n + 2) m (k + 3) +
      (n / 2 - 2 * k - 2) * G_angular n m (k + 2)
  have hc : c = G (n + 4) m (k + 2) := by simp [c, hu, link]
  have hb : b = G (n + 2) m (k + 1) := by
    refine div_eq_of_eq_mul (mul_pos (by positivity) (by simp only [p]; linarith)).ne' ?_
    --> ⊢ (4 - z) * link n (m + 1) (k + 2) 1 + (2 * ↑k + 2) * c - (↑n / 2 + 1) * u = G (n + 2) m (k + 1) * ((p + 1) * (2 * ↑k - p + 1))
    linear_combination (norm := (simp [link, z, p, hu, hc]; ring)) G_qk (n + 2) m (k + 1) +
      G_angular n m (k + 2)
  have ha : a = G n m k := by
    refine div_eq_of_eq_mul (mul_pos (by positivity) (by simp only [p]; linarith)).ne' ?_
    --> ⊢ 4 * link n (m + 1) (k + 2) 0 + (2 * ↑k + 1) * b - c = G n m k * (p * (2 * ↑k - p))
    linear_combination (norm := (simp [link, p, hb, hc]; ring)) G_qk n m k
  rw [ha, hb, hc, hu, link]

lemma sizes : W + 11 ≤ 2 * L ∧ K = 2 * L + 3 := ⟨by norm_num [W, L], rfl⟩

/-- The six positive integrals that are never evaluated. -/
def seed (n e : ℕ) : ℝ := link n steps (K - 1 + 2 * steps) e

def mix (n : ℕ) (c : ℕ → ℝ) : ℝ := seed n 0 * c 0 + seed n 1 * c 1 + seed n 2 * c 2

lemma chain_eq (n : ℕ) (hn : n < 2) (i o : ℕ) (hi : i ≤ steps) (ho : o < 3 ∨ i ≠ 0) :
    link n (steps - i) (K - 1 + 2 * (steps - i)) o = mix n fun e => chain n e i o := by
  have := sizes
  --> this : W + 11 ≤ 2 * L ∧ K = 2 * L + 3
  induction i generalizing o with
  | zero =>
    --> hi : 0 ≤ steps;  ho : o < 3 ∨ 0 ≠ 0
    --> ⊢ link n (steps - 0) (K - 1 + 2 * (steps - 0)) o = mix n fun e => chain n e 0 o
    obtain rfl | rfl | rfl : o = 0 ∨ o = 1 ∨ o = 2 := by omega
    --> ⊢ link n (steps - 0) (K - 1 + 2 * (steps - 0)) 0 = mix n fun e => chain n e 0 0
    all_goals unfold chain; simp [mix, seed]
  | succ i ih =>
    --> ih : ∀ (o : ℕ), i ≤ steps → o < 3 ∨ i ≠ 0 → link n (steps - i) (K - 1 + 2 * (steps - i)) o = mix n fun e => chain n e i o
    --> hi : i + 1 ≤ steps;  ho : o < 3 ∨ i + 1 ≠ 0
    --> ⊢ link n (steps - (i + 1)) (K - 1 + 2 * (steps - (i + 1))) o = mix n fun e => chain n e (i + 1) o
    rw [link_step _ _ _ _ (by omega), (by omega : steps - (i + 1) + 1 = steps - i),
      (by omega : K - 1 + 2 * (steps - (i + 1)) + 2 = K - 1 + 2 * (steps - i)),
      ih 0 (by omega) (by omega), ih 1 (by omega) (by omega), ih 2 (by omega) (by omega)]
    --> ⊢ step (↑n) (↑(steps - (i + 1))) (↑(K - 1 + 2 * (steps - (i + 1)))) (mix n fun e => chain n e i 0) (mix n fun e => chain n e i 1) (mix n fun e => chain n e i 2) o = mix n fun e => chain n e (i + 1) o
    conv_rhs => unfold chain
    --> ⊢ … = mix n fun e => if i + 1 = 0 then ↑(if o = e then 1 else 0) else step (↑n) (↑(steps - (i + 1))) (↑(K - 1 + 2 * (steps - (i + 1)))) (chain n e (i + 1 - 1) 0) (chain n e (i + 1 - 1) 1) (chain n e (i + 1 - 1) 2) o
    simp only [mix, step, Nat.add_sub_cancel, Nat.add_one_ne_zero, if_false]
    generalize ((steps - (i + 1) : ℕ) : ℝ) = m
    --> m : ℝ  ⊢ (long)
    generalize ((K - 1 + 2 * (steps - (i + 1)) : ℕ) : ℝ) = k
    --> k : ℝ  ⊢ (long)
    generalize (n / 2 + 2 * m + 1 : ℝ) = p
    --> p : ℝ  ⊢ (long)
    split_ifs <;> ring

/-- The moments that `numerics.py` tabulates. -/
def μ (n m : ℕ) : ℝ := K.factorial * M n m (K + 1)

lemma μ_first (n i : ℕ) (hn : n < 2) (hi : i < 3) :
    μ (n + 2 * i) 0 = first n (link n 0 (K - 1) 0) (link n 0 (K - 1) 1) (link n 0 (K - 1) 3) i := by
  have := sizes; have := alpha_pos
  --> this✝ : W + 11 ≤ 2 * L ∧ K = 2 * L + 3;  this : 0 < α
  obtain ⟨k, hk⟩ : ∃ k, K = k + 1 := ⟨K - 1, by omega⟩
  have : μ (n + 2 * i) 0 = G (n + 2 * i) 0 (k + 2) / α ^ i := by
    simp [μ, G, hk, (by omega : (n + 2 * i) / 2 = i)]; /-> ⊢ ↑(k + 1).factorial * M (n + 2 * i) 0 (k + 1 + 1) = ↑(k + 1).factorial * α ^ i * M (n + 2 * i) 0 (k + 2) / α ^ i -/ field_simp
  rw [this]
  --> ⊢ G (n + 2 * i) 0 (k + 2) / α ^ i = first (↑n) (link n 0 (K - 1) 0) (link n 0 (K - 1) 1) (link n 0 (K - 1) 3) i
  interval_cases i <;> simp [first, link, hk]
  --> hi : 0 < 3;  this : μ (n + 2 * 0) 0 = G (n + 2 * 0) 0 (k + 2) / α ^ 0
  --> ⊢ G n 0 (k + 2) = ((2 * (↑k + 1) - 3 - ↑n / 2) * (2 * (↑k + 1) - 3 - ↑n / 2 + 2) * G n 0 k - (2 * (2 * (↑k + 1) - 3 - ↑n / 2) + 3) * G (n + 2) 0 (k + 1) + G (n + 4) 0 (k + 2)) / 4
  · linear_combination (norm := (push_cast; ring)) (2 * G_k n 0 (k + 1) +
      (2 * k + 1 - n / 2) * G_k n 0 k - G_k (n + 2) 0 (k + 1)) / 4
  --> hi : 1 < 3;  this : μ (n + 2 * 1) 0 = G (n + 2 * 1) 0 (k + 2) / α ^ 1
  --> ⊢ G (n + 2) 0 (k + 2) / α = ((2 * (↑k + 1) - 3 - ↑n / 2 + 1) * G (n + 2) 0 (k + 1) - G (n + 4) 0 (k + 2)) / (2 * α)
  · linear_combination (norm := (push_cast; ring)) G_k (n + 2) 0 (k + 1) / (2 * α)

lemma μ_q (n m : ℕ) (h : n + 2 * m + 3 ≤ 2 * K := by omega) :
    μ n (m + 1) = timesq n m (μ n m) (μ (n + 2) m) := by
  have h' : (n + 2 * m + 3 : ℝ) ≤ 2 * K := by exact_mod_cast h
  refine eq_div_of_mul_eq (mul_pos (by linarith [(n.cast_nonneg : (0 : ℝ) ≤ n)]) beta_pos).ne' ?_
  --> ⊢ μ n (m + 1) * ((2 * ↑K - (↑n / 2 + 2 * ↑m + 1)) * β) = (↑n / 2 + 2 * ↑m + 1) * μ n m - (↑K - (↑n / 2 + 2 * ↑m + 1)) * α * μ (n + 2) m
  unfold μ
  --> ⊢ ↑K.factorial * M n (m + 1) (K + 1) * … = (↑n / 2 + 2 * ↑m + 1) * (↑K.factorial * M n m (K + 1)) - (↑K - (↑n / 2 + 2 * ↑m + 1)) * α * (↑K.factorial * M (n + 2) m (K + 1))
  linear_combination -K.factorial * (M_radial n m K - (n / 2 + 2 * m + 1) * M_denominator n m K)

lemma μ_r (n : ℕ) (h : n + 7 ≤ 2 * K) : μ (n + 6) 0 = timesr2 n (μ n 0) (μ (n + 2) 0) (μ (n + 4) 0) := by
  have h' : (n + 7 : ℝ) ≤ 2 * K := by exact_mod_cast h
  have hn : (0 : ℝ) ≤ n := n.cast_nonneg
  have h1 := μ_q n 0; have h2 := μ_q (n + 2) 0; have h3 := μ_q n 1
  --> h1 : μ n (0 + 1) = timesq (↑n) (↑0) (μ n 0) (μ (n + 2) 0)
  --> h2 : μ (n + 2) (0 + 1) = timesq (↑(n + 2)) (↑0) (μ (n + 2) 0) (μ (n + 2 + 2) 0)
  --> h3 : μ n (1 + 1) = timesq (↑n) (↑1) (μ n 1) (μ (n + 2) 1)
  push_cast at h1 h2 h3
  --> h1 : μ n 1 = timesq (↑n) 0 (μ n 0) (μ (n + 2) 0)
  --> h2 : μ (n + 2) 1 = timesq (↑n + 2) 0 (μ (n + 2) 0) (μ (n + 2 + 2) 0)
  --> h3 : μ n 2 = timesq (↑n) 1 (μ n 1) (μ (n + 2) 1)
  simp only [timesr2, ← h1, ← h2, ← h3]
  --> ⊢ μ (n + 6) 0 = (↑K * (↑n + 4) * μ (n + 4) 0 + 4 * (4 * ↑K - ↑n - 6) * (μ n 1 + α * μ (n + 2) 1 - (↑K - 1) * β * μ n 2)) / (α * ↑K * (2 * ↑K - ↑n - 5))
  refine eq_div_of_mul_eq (mul_pos (mul_pos alpha_pos (by linarith)) (by linarith)).ne' ?_
  --> ⊢ μ (n + 6) 0 * (α * ↑K * (2 * ↑K - ↑n - 5)) = ↑K * (↑n + 4) * μ (n + 4) 0 + …
  unfold μ
  --> ⊢ ↑K.factorial * M (n + 6) 0 (K + 1) * (α * ↑K * (2 * ↑K - ↑n - 5)) = ↑K * (↑n + 4) * (↑K.factorial * M (n + 4) 0 (K + 1)) + 4 * (4 * ↑K - ↑n - 6) * (↑K.factorial * M n 1 (K + 1) + α * (↑K.factorial * M (n + 2) 1 (K + 1)) - (↑K - 1) * β * (↑K.factorial * M n 2 (K + 1)))
  linear_combination (norm := (push_cast; ring)) K.factorial *
    ((2 * K - n / 2 - 3) * (M_angular n 0 K - M_denominator (n + 4) 0 K + 8 * M_denominator n 1 K) -
      (2 * K - 1) * (M_radial (n + 4) 0 K - (n / 2 + 3) * M_denominator (n + 4) 0 K))

lemma radial_eq (n : ℕ) (h : n + 3 ≤ 2 * K) : μ n 0 = mix (n % 2) fun e => radial e n := by
  induction n using Nat.strong_induction_on with | _ n ih => ?_
  --> ih : ∀ m < n, m + 3 ≤ 2 * K → μ m 0 = mix (m % 2) fun e => radial e m
  unfold radial
  --> ⊢ μ n 0 = mix (n % 2) fun e => if n < 6 then first (↑(n % 2)) (chain (n % 2) e steps 0) (chain (n % 2) e steps 1) (chain (n % 2) e steps 3) (n / 2) else timesr2 (↑(n - 6)) (radial e (n - 6)) (radial e (n - 4)) (radial e (n - 2))
  by_cases h6 : n < 6
  --> h6 : n < 6
  · have h1 := μ_first (n % 2) (n / 2) (by omega) (by omega)
    --> h1 : μ (n % 2 + 2 * (n / 2)) 0 = first (↑(n % 2)) (link (n % 2) 0 (K - 1) 0) (link (n % 2) 0 (K - 1) 1) (link (n % 2) 0 (K - 1) 3) (n / 2)
    have h2 (o : ℕ) := chain_eq (n % 2) (by omega) steps o le_rfl (.inr (by norm_num [steps]))
    --> h2 : ∀ (o : ℕ), link (n % 2) (steps - steps) (K - 1 + 2 * (steps - steps)) o = mix (n % 2) fun e => chain (n % 2) e steps o
    simp only [Nat.sub_self, mul_zero, add_zero] at h2
    --> h2 : ∀ (o : ℕ), link (n % 2) 0 (K - 1) o = mix (n % 2) fun e => chain (n % 2) e steps o
    rw [Nat.mod_add_div] at h1
    --> h1 : μ n 0 = first (↑(n % 2)) (link (n % 2) 0 (K - 1) 0) (link (n % 2) 0 (K - 1) 1) (link (n % 2) 0 (K - 1) 3) (n / 2)
    simp only [h1, h2, h6, if_true, mix, first]
    split_ifs <;> ring
  --> h6 : ¬n < 6
  · obtain ⟨n, rfl⟩ : ∃ j, n = j + 6 := ⟨n - 6, by omega⟩
    --> ⊢ μ (n + 6) 0 = mix ((n + 6) % 2) fun e => if n + 6 < 6 then first (↑((n + 6) % 2)) (chain ((n + 6) % 2) e steps 0) (chain ((n + 6) % 2) e steps 1) (chain ((n + 6) % 2) e steps 3) ((n + 6) / 2) else timesr2 (↑(n + 6 - 6)) (radial e (n + 6 - 6)) (radial e (n + 6 - 4)) (radial e (n + 6 - 2))
    rw [μ_r n (by omega), ih n (by omega) (by omega), ih (n + 2) (by omega) (by omega),
      ih (n + 4) (by omega) (by omega), (by omega : (n + 6) % 2 = n % 2),
      (by omega : (n + 4) % 2 = n % 2), Nat.add_mod_right]
    --> ⊢ timesr2 (↑n) (mix (n % 2) fun e => radial e n) (mix (n % 2) fun e => radial e (n + 2)) (mix (n % 2) fun e => radial e (n + 4)) = mix (n % 2) fun e => if n + 6 < 6 then first (↑(n % 2)) (chain (n % 2) e steps 0) (chain (n % 2) e steps 1) (chain (n % 2) e steps 3) ((n + 6) / 2) else …
    simp only [h6, if_false, mix, timesr2, timesq]
    push_cast
    ring

lemma moment_eq (n m : ℕ) (h : n + 2 * m < 2 * W + 12) : μ n m = mix (n % 2) fun e => moment e m n := by
  have := sizes
  --> this : W + 11 ≤ 2 * L ∧ K = 2 * L + 3
  induction m generalizing n with
  --> h : n + 2 * 0 < 2 * W + 12  ⊢ μ n 0 = mix (n % 2) fun e => moment e 0 n
  | zero => unfold moment; /-> ⊢ μ n 0 = mix (n % 2) fun e => if 2 * W + 12 ≤ n + 2 * 0 then 0 else if 0 = 0 then radial e n else timesq (↑n) (↑(0 - 1)) (moment e (0 - 1) n) (moment e (0 - 1) (n + 2)) -/ simp only [h.not_ge, if_false, if_true, radial_eq n (by omega)]
  | succ m ih =>
    --> ih : ∀ (n : ℕ), n + 2 * m < 2 * W + 12 → μ n m = mix (n % 2) fun e => moment e m n
    --> h : n + 2 * (m + 1) < 2 * W + 12  ⊢ μ n (m + 1) = mix (n % 2) fun e => moment e (m + 1) n
    unfold moment
    --> ⊢ μ n (m + 1) = mix (n % 2) fun e => if 2 * W + 12 ≤ n + 2 * (m + 1) then 0 else if m + 1 = 0 then radial e n else timesq (↑n) (↑(m + 1 - 1)) (moment e (m + 1 - 1) n) (moment e (m + 1 - 1) (n + 2))
    rw [μ_q n m, ih n (by omega), ih (n + 2) (by omega), Nat.add_mod_right]
    --> ⊢ timesq (↑n) (↑m) (mix (n % 2) fun e => moment e m n) (mix (n % 2) fun e => moment e m (n + 2)) = …
    simp only [h.not_ge, if_false, Nat.add_one_ne_zero, Nat.add_sub_cancel, mix, timesq]
    ring

/-! ## 7. The polynomials of `numerics.py` are the two integrands -/

def tri (V : ℕ) (F : ℕ → ℕ → ℝ) : ℝ := ∑ m ∈ Finset.range V, ∑ n ∈ Finset.range (V - 2 * m), F n m

/-- `C` lists the coefficients of a polynomial with `n + 2 m < V`, whose value at `(r, q)` is `x`. -/
structure Poly (r q : ℝ) (V : ℕ) (C : ℕ → ℕ → ℝ) (x : ℝ) : Prop where
  zero : ∀ n m, V ≤ n + 2 * m → C n m = 0
  sum : HasSum (fun p : ℕ × ℕ => C p.1 p.2 * (r ^ p.1 * q ^ p.2)) x

section
variable {r q x y : ℝ} {V V' : ℕ} {C C' : ℕ → ℕ → ℝ}

lemma hasSum_tri (h : ∀ n m, V ≤ n + 2 * m → C n m = 0) (F : ℕ → ℕ → ℝ) :
    HasSum (fun p : ℕ × ℕ => C p.1 p.2 * F p.1 p.2) (tri V fun n m => C n m * F n m) := by
  convert hasSum_sum_of_ne_finset_zero (L := .unconditional _) (s := Finset.range V ×ˢ Finset.range V)
    (f := fun p : ℕ × ℕ => C p.1 p.2 * F p.1 p.2)
    (fun p hp => by rw [h _ _ (by simp at hp; omega), zero_mul]) using 1
  --> ⊢ (tri V fun n m => C n m * F n m) = ∑ b ∈ Finset.range V ×ˢ Finset.range V, C b.1 b.2 * F b.1 b.2
  rw [Finset.sum_product_right]
  --> ⊢ (tri V fun n m => C n m * F n m) = ∑ y ∈ Finset.range V, ∑ x ∈ Finset.range V, C (x, y).1 (x, y).2 * F (x, y).1 (x, y).2
  exact Finset.sum_congr rfl fun m _ => Finset.sum_subset (Finset.range_mono (by omega))
    fun n _ hn => by simp [h n m (by simpa using hn)]

lemma Poly.congr (h : Poly r q V C x) (hV : V ≤ V') (hC : ∀ n m, C' n m = C n m) (hx : y = x) :
    Poly r q V' C' y :=
  ⟨fun n m hn => by rw [hC, h.zero n m (by omega)], by simpa only [hC, hx] using h.sum⟩

lemma Poly.shift (h : Poly r q V C x) (i j : ℕ) :
    Poly r q (V + i + 2 * j) (fun n m => ge n i * ge m j * C (n - i) (m - j)) (r ^ i * q ^ j * x) := by
  refine ⟨fun n m hn => ?_, ((add_left_injective (i, j)).hasSum_iff fun p hp => ?_).1 ?_⟩
  --> n m : ℕ;  hn : V + i + 2 * j ≤ n + 2 * m  ⊢ ge n i * ge m j * C (n - i) (m - j) = 0
  · unfold ge; split_ifs <;> simp
    --> h✝¹ : i ≤ n;  h✝ : j ≤ m  ⊢ C (n - i) (m - j) = 0
    exact h.zero _ _ (by omega)
  --> p : ℕ × ℕ;  hp : p ∉ range fun x => x + (i, j)
  --> ⊢ ge p.1 i * ge p.2 j * C (p.1 - i) (p.2 - j) * (r ^ p.1 * q ^ p.2) = 0
  · unfold ge; split_ifs <;> simp
    --> h✝¹ : i ≤ p.1;  h✝ : j ≤ p.2  ⊢ C (p.1 - i) (p.2 - j) = 0 ∨ r = 0 ∧ ¬p.1 = 0 ∨ q = 0 ∧ ¬p.2 = 0
    exact (hp ⟨(p.1 - i, p.2 - j), by ext <;> simp <;> omega⟩).elim
  --> ⊢ HasSum ((fun p => ge p.1 i * ge p.2 j * C (p.1 - i) (p.2 - j) * (r ^ p.1 * q ^ p.2)) ∘ fun x => x + (i, j)) (r ^ i * q ^ j * x)
  · refine (h.sum.mul_left (r ^ i * q ^ j)).congr_fun fun p => ?_
    --> p : ℕ × ℕ  ⊢ … p = r ^ i * q ^ j * (C p.1 p.2 * (r ^ p.1 * q ^ p.2))
    simp [ge]; /-> ⊢ C p.1 p.2 * (r ^ (p.1 + i) * q ^ (p.2 + j)) = r ^ i * q ^ j * (C p.1 p.2 * (r ^ p.1 * q ^ p.2)) -/ ring

/-- Adds `c rⁱ qʲ` times one polynomial to another. -/
lemma Poly.add (h : Poly r q V C x) (c : ℝ) (i j : ℕ) (h' : Poly r q V' C' y) :
    Poly r q (max V (V' + i + 2 * j)) (fun n m => C n m + c * (ge n i * ge m j * C' (n - i) (m - j)))
      (x + c * (r ^ i * q ^ j * y)) :=
  ⟨fun n m hn => by rw [h.zero n m (by omega), (h'.shift i j).zero n m (by omega)]; /-> ⊢ 0 + c * 0 = 0 -/ simp,
    (h.sum.add ((h'.shift i j).sum.mul_left c)).congr_fun fun p => by ring⟩

lemma Poly.eq_tri (h : Poly r q V C x) : x = tri V fun n m => C n m * (r ^ n * q ^ m) :=
  h.sum.unique (hasSum_tri h.zero fun n m => r ^ n * q ^ m)

lemma Poly.mul (h : Poly r q V C x) (h' : Poly r q V C' y) :
    Poly r q (2 * V) (fun n m => tri V fun i j =>
      if i ≤ n ∧ j ≤ m ∧ n - i + 2 * (m - j) < V then C i j * C' (n - i) (m - j) else 0) (x * y) := by
  refine ⟨fun n m hn => Finset.sum_eq_zero fun j _ => Finset.sum_eq_zero fun i hi =>
    if_neg (by simp at hi; omega), ?_⟩
  --> ⊢ HasSum (fun p => (tri V fun i j => if i ≤ p.1 ∧ j ≤ p.2 ∧ p.1 - i + 2 * (p.2 - j) < V then C i j * C' (p.1 - i) (p.2 - j) else 0) * (r ^ p.1 * q ^ p.2)) (x * y)
  simp only [h.eq_tri, tri, Finset.sum_mul]
  --> ⊢ HasSum (fun p => ∑ x ∈ Finset.range V, ∑ i ∈ Finset.range (V - 2 * x), (if i ≤ p.1 ∧ x ≤ p.2 ∧ p.1 - i + 2 * (p.2 - x) < V then C i x * C' (p.1 - i) (p.2 - x) else 0) * (r ^ p.1 * q ^ p.2)) (∑ x ∈ Finset.range V, ∑ i ∈ Finset.range (V - 2 * x), C i x * (r ^ i * q ^ x) * y)
  refine hasSum_sum fun j _ => hasSum_sum fun i _ => ?_
  --> j : ℕ;  x✝¹ : j ∈ Finset.range V;  i : ℕ;  x✝ : i ∈ Finset.range (V - 2 * j)
  --> ⊢ HasSum (fun p => (if i ≤ p.1 ∧ j ≤ p.2 ∧ p.1 - i + 2 * (p.2 - j) < V then C i j * C' (p.1 - i) (p.2 - j) else 0) * (r ^ p.1 * q ^ p.2)) (C i j * (r ^ i * q ^ j) * y)
  rw [mul_assoc]
  --> ⊢ HasSum … (C i j * (r ^ i * q ^ j * y))
  refine ((h'.shift i j).sum.mul_left (C i j)).congr_fun fun p => ?_
  --> p : ℕ × ℕ  ⊢ … = C i j * (ge p.1 i * ge p.2 j * C' (p.1 - i) (p.2 - j) * (r ^ p.1 * q ^ p.2))
  by_cases hV : p.1 - i + 2 * (p.2 - j) < V
  --> hV : p.1 - i + 2 * (p.2 - j) < V
  · by_cases hi : i ≤ p.1 <;> by_cases hj : j ≤ p.2 <;> simp [ge, hi, hj, hV, mul_assoc]
  --> hV : ¬p.1 - i + 2 * (p.2 - j) < V
  · simp [h'.zero _ _ (not_lt.1 hV)]

end

lemma P_zero (n m : ℕ) (h : W ≤ n + 2 * m) : P n m = 0 := if_pos (.inl h)
lemma P_one (m : ℕ) : P 1 m = 0 := if_pos (.inr rfl)
lemma ge_zero (n : ℕ) : ge n 0 = 1 := by simp [ge]

/-- A sum over the terms of the trial function. -/
def terms (F : ℕ → ℕ → ℝ) : ℝ := tri W fun n m => P n m * F n m

lemma terms_add (F F' : ℕ → ℕ → ℝ) : terms F + terms F' = terms fun n m => F n m + F' n m := by
  simp only [terms, tri, mul_add, Finset.sum_add_distrib]

lemma mul_terms (c : ℝ) (F : ℕ → ℕ → ℝ) : c * terms F = terms fun n m => c * F n m := by
  simp only [terms, tri, Finset.mul_sum, mul_left_comm]

macro "termwise" : tactic => `(tactic| (
  simp only [mul_terms, terms_add, Hφ, H₀, H₁, H₂, φ, D, Nat.sub_zero]; congr 1; funext n m; ring))

lemma poly_lower (r q : ℝ) (c : ℕ → ℕ → ℝ) (i j : ℕ) (h : ∀ n m, n ≠ 1 → n < i ∨ m < j → c n m = 0) :
    Poly r q (W - i - 2 * j) (fun n m => c (n + i) (m + j) * P (n + i) (m + j))
      (terms fun n m => c n m * r ^ (n - i) * q ^ (m - j)) := by
  refine ⟨fun n m hn => by rw [P_zero _ _ (by omega), mul_zero], ?_⟩
  --> ⊢ HasSum (fun p => c (p.1 + i) (p.2 + j) * P (p.1 + i) (p.2 + j) * (r ^ p.1 * q ^ p.2)) …
  refine (((add_left_injective (i, j)).hasSum_iff fun p hp => ?_).2
    (hasSum_tri P_zero fun n m => c n m * r ^ (n - i) * q ^ (m - j))).congr_fun fun p => ?_
  --> p : ℕ × ℕ;  hp : p ∉ range fun x => x + (i, j)
  --> ⊢ P p.1 p.2 * (c p.1 p.2 * r ^ (p.1 - i) * q ^ (p.2 - j)) = 0
  · by_cases h1 : p.1 = 1
    --> h1 : p.1 = 1
    · simp [h1, P_one]
    --> h1 : ¬p.1 = 1
    · have : p.1 < i ∨ p.2 < j := by
        by_contra; /-> this : ¬(p.1 < i ∨ p.2 < j)  ⊢ False -/ exact hp ⟨(p.1 - i, p.2 - j), by ext <;> simp <;> omega⟩
      simp [h _ _ h1 this]
  --> p : ℕ × ℕ
  --> ⊢ … = ((fun p => P p.1 p.2 * (c p.1 p.2 * r ^ (p.1 - i) * q ^ (p.2 - j))) ∘ fun x => x + (i, j)) p
  · simp; /-> ⊢ … = P (p.1 + i) (p.2 + j) * (c (p.1 + i) (p.2 + j) * r ^ p.1 * q ^ p.2) -/ ring

lemma poly_S (r q : ℝ) : Poly r q (W + 6) S (D r q ^ 2 * terms fun n m => r ^ n * q ^ m) := by
  have p : Poly r q W P (terms fun n m => r ^ n * q ^ m) :=
    ⟨P_zero, hasSum_tri P_zero fun n m => r ^ n * q ^ m⟩
  have p1 : Poly r q (W + 2) S1 _ := ((p.add α 2 0 p).add β 0 1 p).congr (by omega)
    (fun n m => by simp [S1, ge_zero]; ring) rfl
  --> p1 : Poly r q (W + 2) S1 ((terms fun n m => r ^ n * q ^ m) + α * (r ^ 2 * q ^ 0 * terms fun n m => r ^ n * q ^ m) + β * (r ^ 0 * q ^ 1 * terms fun n m => r ^ n * q ^ m))
  exact ((p1.add α 2 0 p1).add β 0 1 p1).congr (by omega) (fun n m => by simp [S, ge_zero]; /-> n m : ℕ  ⊢ S1 n m + α * ge n 2 * S1 (n - 2) m + β * ge m 1 * S1 n (m - 1) = S1 n m + α * (ge n 2 * S1 (n - 2) m) + β * (ge m 1 * S1 n (m - 1)) -/ ring)
    (by unfold D; ring)

lemma poly_R (r q : ℝ) : Poly r q (W + 6) R
    (D r q ^ 2 * terms (H₀ r q) + L * D r q * terms (H₁ r q) - L * (L + 1) * terms (H₂ r q)) := by
  have p (c : ℕ → ℕ → ℝ) := poly_lower r q c 0 0 (by simp)
  --> p : ∀ (c : ℕ → ℕ → ℝ), Poly r q (W - 0 - 2 * 0) (fun n m => c (n + 0) (m + 0) * P (n + 0) (m + 0)) (terms fun n m => c n m * r ^ (n - 0) * q ^ (m - 0))
  have p1 := p fun _ _ => 1
  --> p1 : Poly r q (W - 0 - 2 * 0) (fun n m => 1 * P (n + 0) (m + 0)) (terms fun n m => 1 * r ^ (n - 0) * q ^ (m - 0))
  have pr (c : ℕ → ℕ → ℝ) := poly_lower r q (fun n m => n * c n m) 2 0
    fun n m _ _ => by simp [(by omega : n = 0)]
  --> pr : ∀ (c : ℕ → ℕ → ℝ), Poly r q (W - 2 - 2 * 0) (fun n m => ↑(n + 2) * c (n + 2) (m + 0) * P (n + 2) (m + 0)) (terms fun n m => ↑n * c n m * r ^ (n - 2) * q ^ (m - 0))
  have pq := poly_lower r q (fun _ m => 2 * m * (2 * m - 1)) 0 1 (by simp)
  --> pq : Poly r q (W - 0 - 2 * 1) (fun n m => 2 * ↑(m + 1) * (2 * ↑(m + 1) - 1) * P (n + 0) (m + 1)) (terms fun n m => 2 * ↑m * (2 * ↑m - 1) * r ^ (n - 0) * q ^ (m - 1))
  have r0 : Poly r q (W + 2) R0 (terms fun n m => H₀ r q n m) :=
    ((((pr fun n m => -(n + 8 * m)).add 1 0 1 p1).add (-s) 1 0 p1).add (-1) 2 0 pq).congr (by omega)
      (fun n m => by simp [R0, ge_zero]; ring) (by termwise)
  have r1 : Poly r q (W + 4) R1 (D r q * terms (H₀ r q) + L * terms (H₁ r q)) :=
    (((((r0.add α 2 0 r0).add β 0 1 r0).add L 0 0 (p fun n m => 4 * α * (n + 4 * m + 1))).add
      L 0 1 (pr fun _ _ => 8 * β)).add L 2 0 (p fun _ m => β * (8 * m + 2))).congr (by omega)
      (fun n m => by simp [R1, ge_zero]; ring) (by termwise)
  rw [sub_eq_add_neg, ← neg_mul]
  --> ⊢ Poly r q (W + 6) R (… + -(↑L * (↑L + 1)) * terms (H₂ r q))
  exact (((((r1.add α 2 0 r1).add β 0 1 r1).add (-4 * L * (L + 1) * α ^ 2) 2 0 p1).add
    (-16 * L * (L + 1) * α * β) 0 1 p1).add (-4 * L * (L + 1) * β ^ 2) 2 1 p1).congr (by omega)
    (fun n m => by simp [R, ge_zero]; ring) (by termwise)

/-- The trial function, and `H` applied to it. -/
def trial : Polar := fun r θ => terms fun n m => φ n m L r θ
def Htrial : Polar := fun r θ => terms fun n m => Hφ n m L r θ

lemma trial_eq (r θ : ℝ) : trial r θ = w r θ ^ L * terms fun n m => r ^ n * (r ^ 4 * t θ) ^ m := by
  unfold trial; /-> ⊢ (terms fun n m => φ n m L r θ) = w r θ ^ L * terms fun n m => r ^ n * (r ^ 4 * t θ) ^ m -/ termwise

lemma trial_poly (r θ : ℝ) : ∃ x y, Poly r (r ^ 4 * t θ) (W + 6) S x ∧ Poly r (r ^ 4 * t θ) (W + 6) R y ∧
    trial r θ = x * w r θ ^ (L + 2) ∧ Htrial r θ = y * w r θ ^ (L + 2) := by
  have hw := w_pos r θ
  --> hw : 0 < w r θ
  have hD : D r (r ^ 4 * t θ) = (w r θ)⁻¹ := (inv_inv _).symm
  have : Htrial r θ = w r θ ^ L * terms (H₀ r (r ^ 4 * t θ)) +
      L * w r θ ^ (L + 1) * terms (H₁ r (r ^ 4 * t θ)) +
      -(L * (L + 1)) * w r θ ^ (L + 2) * terms (H₂ r (r ^ 4 * t θ)) := by unfold Htrial; /-> ⊢ (terms fun n m => Hφ n m L r θ) = … -/ termwise
  refine ⟨_, _, poly_S _ _, poly_R _ _, ?_, ?_⟩ <;> simp only [trial_eq, this, hD] <;> field_simp <;> ring

lemma Image.add {f h f' h' : Polar} (A : Image f h) (c : ℝ) (B : Image f' h') :
    Image (fun r θ => f r θ + c * f' r θ) fun r θ => h r θ + c * h' r θ := by
  obtain ⟨u, rfl, g1, h1⟩ := A
  --> u : State;  g1 : Grows (-5) h
  --> h1 : ∀ (v : State), HasJ (fun r θ => r * (v.a r θ * u.a r θ + v.b r θ * u.b r θ + v.f r θ * ((r ^ 4 * t θ - s * r) * u.f r θ - h r θ))) 0
  --> ⊢ Image (fun r θ => u.f r θ + c * f' r θ) fun r θ => h r θ + c * h' r θ
  obtain ⟨v, rfl, g2, h2⟩ := B
  --> v : State;  g2 : Grows (-5) h'
  --> h2 : ∀ (v_1 : State), HasJ (fun r θ => r * (v_1.a r θ * v.a r θ + v_1.b r θ * v.b r θ + v_1.f r θ * ((r ^ 4 * t θ - s * r) * v.f r θ - h' r θ))) 0
  --> ⊢ Image (fun r θ => u.f r θ + c * v.f r θ) fun r θ => h r θ + c * h' r θ
  refine ⟨u.add c v, rfl, by grows, fun z => ?_⟩
  --> z : State
  --> ⊢ HasJ (fun r θ => r * (z.a r θ * (u.add c v).a r θ + z.b r θ * (u.add c v).b r θ + z.f r θ * ((r ^ 4 * t θ - s * r) * (u.add c v).f r θ - (h r θ + c * h' r θ)))) 0
  convert (h1 z).add c (h2 z) using 1
  --> ⊢ … = fun r θ => r * (z.a r θ * u.a r θ + z.b r θ * u.b r θ + z.f r θ * ((r ^ 4 * t θ - s * r) * u.f r θ - h r θ)) + c * (r * (z.a r θ * v.a r θ + z.b r θ * v.b r θ + z.f r θ * ((r ^ 4 * t θ - s * r) * v.f r θ - h' r θ)))
  · funext r θ; simp only [State.add]; /-> r θ : ℝ  ⊢ r * (z.a r θ * (u.a r θ + c * v.a r θ) + z.b r θ * (u.b r θ + c * v.b r θ) + z.f r θ * ((r ^ 4 * t θ - s * r) * (u.f r θ + c * v.f r θ) - (h r θ + c * h' r θ))) = … -/ ring
  --> ⊢ 0 = 0 + c * 0
  · simp

lemma image_zero : Image (fun _ _ => 0) fun _ _ => 0 := by
  have := image_φ 0 0 6 (by decide) (by decide)
  --> this : Image (φ 0 0 6) (Hφ 0 0 6)
  simpa using this.add (-1) this

lemma Image.sum {f h : ℕ → Polar} {N : ℕ} (A : ∀ i < N, Image (f i) (h i)) :
    Image (fun r θ => ∑ i ∈ Finset.range N, f i r θ) fun r θ => ∑ i ∈ Finset.range N, h i r θ := by
  induction N with
  --> A : ∀ i < 0, Image (f i) (h i)
  --> ⊢ Image (fun r θ => ∑ i ∈ Finset.range 0, f i r θ) fun r θ => ∑ i ∈ Finset.range 0, h i r θ
  | zero => simpa using image_zero
  --> ih : (∀ i < N, Image (f i) (h i)) → Image (fun r θ => ∑ i ∈ Finset.range N, f i r θ) fun r θ => ∑ i ∈ Finset.range N, h i r θ
  --> A : ∀ i < N + 1, Image (f i) (h i)
  --> ⊢ Image (fun r θ => ∑ i ∈ Finset.range (N + 1), f i r θ) fun r θ => ∑ i ∈ Finset.range (N + 1), h i r θ
  | succ N ih => simpa [Finset.sum_range_succ] using (ih fun i _ => A i (by omega)).add 1 (A N (by omega))

lemma image_trial : Image trial Htrial := by
  unfold trial Htrial terms tri
  --> ⊢ Image (fun r θ => ∑ m ∈ Finset.range W, ∑ n ∈ Finset.range (W - 2 * m), (fun n m => P n m * (fun n m => φ n m L r θ) n m) n m) fun r θ => ∑ m ∈ Finset.range W, ∑ n ∈ Finset.range (W - 2 * m), (fun n m => P n m * (fun n m => Hφ n m L r θ) n m) n m
  refine Image.sum fun m _ => Image.sum fun n hn => ?_
  --> m : ℕ;  x✝ : m < W;  n : ℕ;  hn : n < W - 2 * m  ⊢ Image (fun r θ => …) fun r θ => …
  by_cases h : n = 1
  --> h : n = 1
  · simpa [h, P_one] using image_zero
  --> h : ¬n = 1
  · simpa using image_zero.add (P n m) (image_φ n m L h (by have := sizes; /-> this : W + 11 ≤ 2 * L ∧ K = 2 * L + 3  ⊢ n + 2 * m + 12 ≤ 2 * L -/ omega))

lemma HasJ.sum {f : ℕ → Polar} {x : ℕ → ℝ} {N : ℕ} (c : ℕ → ℝ) (A : ∀ i < N, HasJ (f i) (x i)) :
    HasJ (fun r θ => ∑ i ∈ Finset.range N, c i * f i r θ) (∑ i ∈ Finset.range N, c i * x i) := by
  induction N with
  --> A : ∀ i < 0, HasJ (f i) (x i)
  --> ⊢ HasJ (fun r θ => ∑ i ∈ Finset.range 0, c i * f i r θ) (∑ i ∈ Finset.range 0, c i * x i)
  | zero => simpa using hasJ_zero
  | succ N ih =>
    --> ih : (∀ i < N, HasJ (f i) (x i)) → HasJ (fun r θ => ∑ i ∈ Finset.range N, c i * f i r θ) (∑ i ∈ Finset.range N, c i * x i)
    --> A : ∀ i < N + 1, HasJ (f i) (x i)
    --> ⊢ HasJ (fun r θ => ∑ i ∈ Finset.range (N + 1), c i * f i r θ) (∑ i ∈ Finset.range (N + 1), c i * x i)
    simpa [Finset.sum_range_succ] using (ih fun i _ => A i (by omega)).add (c N) (A N (by omega))

/-! ## 8. The conclusion -/

def mix6 (c : ℕ → ℕ → ℝ) : ℝ := mix 0 (c 0) + mix 1 (c 1)

lemma mix6_sum (N : ℕ) (c : ℕ → ℕ → ℕ → ℝ) :
    (mix6 fun p e => ∑ i ∈ Finset.range N, c i p e) = ∑ i ∈ Finset.range N, mix6 (c i) := by
  simp only [mix6, mix, Finset.mul_sum, Finset.sum_add_distrib]

lemma mix6_ite (n : ℕ) (a : ℝ) (c : ℕ → ℝ) :
    (mix6 fun p e => if n % 2 = p then a * c e else 0) = a * mix (n % 2) c := by
  rcases Nat.mod_two_eq_zero_or_one n with h | h <;> simp [mix6, mix, h] <;> ring

/-- The twelve asserted signs make both integrals negative. -/
lemma negative (hF : Facts) (i : ℕ) (hi : i < 2) :
    (tri (2 * W + 12) fun n m => T i n m * M n m (K + 1)) < 0 := by
  have := sizes
  --> this : W + 11 ≤ 2 * L ∧ K = 2 * L + 3
  have hK : start i + 2 * half + 3 ≤ 2 * K := by unfold start; /-> ⊢ (if i = 0 then 71 else 71) + 2 * half + 3 ≤ 2 * K -/ split_ifs <;> norm_num [half, K, L]
  have h1 : mix6 (total i) = K.factorial * tri (2 * W + 12) fun n m => T i n m * M n m (K + 1) := by
    unfold total
    --> ⊢ (mix6 fun parity e => ∑ m ∈ Finset.range (2 * W + 12), ∑ n ∈ Finset.range (2 * W + 12 - 2 * m), if n % 2 = parity then T i n m * moment e m n else 0) = …
    simp only [mix6_sum, mix6_ite, tri, Finset.mul_sum]
    --> ⊢ (∑ x ∈ Finset.range (2 * W + 12), ∑ x_1 ∈ Finset.range (2 * W + 12 - 2 * x), T i x_1 x * mix (x_1 % 2) fun e => moment e x x_1) = ∑ x ∈ Finset.range (2 * W + 12), ∑ i_1 ∈ Finset.range (2 * W + 12 - 2 * x), ↑K.factorial * (T i i_1 x * M i_1 x (K + 1))
    refine Finset.sum_congr rfl fun m _ => Finset.sum_congr rfl fun n hn => ?_
    --> m : ℕ;  x✝ : m ∈ Finset.range (2 * W + 12);  n : ℕ;  hn : n ∈ Finset.range (2 * W + 12 - 2 * m)
    --> ⊢ (T i n m * mix (n % 2) fun e => moment e m n) = ↑K.factorial * (T i n m * M n m (K + 1))
    rw [← moment_eq n m (by simp at hn; omega), μ, mul_left_comm]
  have h2 : 0 ≤ mix6 (square i) := by
    have := (HasJ.sum (N := 2 * half + 1) (fun j => (-centre) ^ (2 * half - j) * (2 * half).choose j)
      fun j _ => hasJ_M (start i + j) 0 (K + 1)).nonneg fun r θ hr => by
        --> r θ : ℝ;  hr : 0 < r
        --> ⊢ 0 ≤ ∑ i_1 ∈ Finset.range (2 * half + 1), (-centre) ^ (2 * half - i_1) * ↑((2 * half).choose i_1) * φ (start i + i_1 + 1) 0 (K + 1) r θ
        have := w_pos r θ
        --> this : 0 < w r θ
        refine (mul_nonneg ((even_two_mul half).pow_nonneg (r + -centre))
          (by positivity : 0 ≤ r ^ (start i + 1) * w r θ ^ (K + 1))).trans (le_of_eq ?_)
        --> ⊢ (r + -centre) ^ (2 * half) * (r ^ (start i + 1) * w r θ ^ (K + 1)) = …
        rw [add_pow, Finset.sum_mul]
        --> ⊢ ∑ i_1 ∈ Finset.range (2 * half + 1), r ^ i_1 * (-centre) ^ (2 * half - i_1) * ↑((2 * half).choose i_1) * … = …
        exact Finset.sum_congr rfl fun j _ => by unfold φ; /-> j : ℕ;  x✝ : j ∈ Finset.range (2 * half + 1)  ⊢ r ^ j * (-centre) ^ (2 * half - j) * ↑((2 * half).choose j) * … = (-centre) ^ (2 * half - j) * ↑((2 * half).choose j) * (r ^ (start i + j + 1) * (r ^ 4 * t θ) ^ 0 * w r θ ^ (K + 1)) -/ ring
    --> this : 0 ≤ ∑ i_1 ∈ Finset.range (2 * half + 1), (-centre) ^ (2 * half - i_1) * ↑((2 * half).choose i_1) * M (start i + i_1) 0 (K + 1)
    refine (mul_nonneg K.factorial.cast_nonneg this).trans (le_of_eq ?_)
    --> ⊢ ↑K.factorial * ∑ i_1 ∈ Finset.range (2 * half + 1), (-centre) ^ (2 * half - i_1) * ↑((2 * half).choose i_1) * M (start i + i_1) 0 (K + 1) = mix6 (square i)
    unfold square
    --> ⊢ … = mix6 fun parity e => ∑ i_1 ∈ Finset.range (2 * half + 1), if (start i + i_1) % 2 = parity then (-centre) ^ (2 * half - i_1) * ↑((2 * half).choose i_1) * radial e (start i + i_1) else 0
    simp only [mix6_sum, mix6_ite, Finset.mul_sum]
    --> ⊢ ∑ i_1 ∈ Finset.range (2 * half + 1), ↑K.factorial * (… * M (start i + i_1) 0 (K + 1)) = ∑ x ∈ Finset.range (2 * half + 1), (-centre) ^ (2 * half - x) * ↑((2 * half).choose x) * mix ((start i + x) % 2) fun e => radial e (start i + x)
    refine Finset.sum_congr rfl fun j hj => ?_
    --> j : ℕ;  hj : j ∈ Finset.range (2 * half + 1)
    --> ⊢ ↑K.factorial * ((-centre) ^ (2 * half - j) * ↑((2 * half).choose j) * M (start i + j) 0 (K + 1)) = (-centre) ^ (2 * half - j) * ↑((2 * half).choose j) * mix ((start i + j) % 2) fun e => radial e (start i + j)
    rw [← radial_eq _ (by simp at hj; omega), μ, mul_left_comm]
  have h3 (p e : ℕ) (hp : p < 2 := by decide) (he : e < 3 := by decide) :=
    mul_nonpos_of_nonneg_of_nonpos (show 0 ≤ seed p e from link_nonneg _ _ _ _ (by omega))
      (hF.1 i hi p hp e he).le
  --> h3 : ∀ (p e : ℕ), autoParam (p < 2) negative._auto_1_9 → autoParam (e < 3) negative._auto_1_11 → seed p e * (total i p e + weight i * square i p e) ≤ 0
  have h4 := mul_neg_of_pos_of_neg (show 0 < seed 0 0 by simpa [seed, link] using G_pos _ _ _)
    (hF.1 i hi 0 two_pos 0 three_pos)
  --> h4 : seed 0 0 * (total i 0 0 + weight i * square i 0 0) < 0
  refine neg_of_mul_neg_right (h1 ▸ ?_) K.factorial.cast_nonneg
  --> ⊢ mix6 (total i) < 0
  have h5 := mul_nonneg (show 0 ≤ weight i by unfold weight; positivity) h2
  --> h5 : 0 ≤ weight i * mix6 (square i)
  simp only [mix6, mix] at h5 ⊢
  --> h5 : 0 ≤ weight i * (seed 0 0 * square i 0 0 + seed 0 1 * square i 0 1 + seed 0 2 * square i 0 2 + (seed 1 0 * square i 1 0 + seed 1 1 * square i 1 1 + seed 1 2 * square i 1 2))
  --> ⊢ seed 0 0 * total i 0 0 + seed 0 1 * total i 0 1 + seed 0 2 * total i 0 2 + (seed 1 0 * total i 1 0 + seed 1 1 * total i 1 1 + seed 1 2 * total i 1 2) < 0
  linarith [h3 0 1, h3 0 2, h3 1 0, h3 1 1, h3 1 2]

lemma integrand (i : ℕ) : HasJ (fun r θ => r * ((Htrial r θ - (if i = 0 then lower else upper) * trial r θ) *
    if i = 0 then Htrial r θ - rho * trial r θ else trial r θ))
    (tri (2 * W + 12) fun n m => T i n m * M n m (K + 1)) := by
  have := sizes
  --> this : W + 11 ≤ 2 * L ∧ K = 2 * L + 3
  convert HasJ.sum (N := 2 * W + 12) (fun _ => 1) fun m _ =>
    HasJ.sum (N := 2 * W + 12 - 2 * m) (T i · m) fun n _ => hasJ_M n m (K + 1) using 1
  swap
  --> ⊢ … = ∑ i_1 ∈ Finset.range (2 * W + 12), 1 * ∑ i_2 ∈ Finset.range (2 * W + 12 - 2 * i_1), T i i_2 i_1 * M i_2 i_1 (K + 1)
  · simp only [tri, one_mul]
  --> ⊢ … = fun r θ => ∑ i_1 ∈ Finset.range (2 * W + 12), 1 * ∑ i_2 ∈ Finset.range (2 * W + 12 - 2 * i_1), T i i_2 i_1 * φ (i_2 + 1) i_1 (K + 1) r θ
  funext r θ
  --> r θ : ℝ
  --> ⊢ r * ((Htrial r θ - (if i = 0 then lower else upper) * trial r θ) * if i = 0 then Htrial r θ - rho * trial r θ else trial r θ) = ∑ i_1 ∈ Finset.range (2 * W + 12), 1 * ∑ i_2 ∈ Finset.range (2 * W + 12 - 2 * i_1), T i i_2 i_1 * φ (i_2 + 1) i_1 (K + 1) r θ
  obtain ⟨x, y, hS, hR, hx, hy⟩ := trial_poly r θ
  --> x y : ℝ;  hS : Poly r (r ^ 4 * t θ) (W + 6) S x;  hR : Poly r (r ^ 4 * t θ) (W + 6) R y
  --> hx : trial r θ = x * w r θ ^ (L + 2);  hy : Htrial r θ = y * w r θ ^ (L + 2)
  have h (E : ℝ) : Poly r (r ^ 4 * t θ) (W + 6) (fun n m => R n m - E * S n m) (y - E * x) :=
    (hR.add (-E) 0 0 hS).congr (by omega) (fun n m => by simp [ge_zero]; ring) (by ring)
  have h' : Poly r (r ^ 4 * t θ) (W + 6) (right i) (if i = 0 then y - rho * x else x) := by
    unfold right; split_ifs; /-> h✝ : i = 0  ⊢ Poly r (r ^ 4 * t θ) (W + 6) (fun n m => R n m - rho * S n m) (y - rho * x) -/ exacts [h rho, hS]
  have hT : Poly r (r ^ 4 * t θ) (2 * W + 12) (T i) _ :=
    ((h (if i = 0 then lower else upper)).mul h').congr (by omega)
      (fun _ _ => by simp only [T, tri, left]) rfl
  --> hT : Poly r (r ^ 4 * t θ) (2 * W + 12) (T i) ((y - (if i = 0 then lower else upper) * x) * if i = 0 then y - rho * x else x)
  have := congrArg (r * w r θ ^ (K + 1) * ·) hT.eq_tri
  --> this : r * w r θ ^ (K + 1) * ((y - (if i = 0 then lower else upper) * x) * if i = 0 then y - rho * x else x) = r * w r θ ^ (K + 1) * tri (2 * W + 12) fun n m => T i n m * (r ^ n * (r ^ 4 * t θ) ^ m)
  refine Eq.trans ?_ (this.trans ?_)
  --> ⊢ … = r * w r θ ^ (K + 1) * ((y - (if i = 0 then lower else upper) * x) * if i = 0 then y - rho * x else x)
  · simp only [hx, hy, K]; /-> ⊢ r * ((y * w r θ ^ (L + 2) - (if i = 0 then lower else upper) * (x * w r θ ^ (L + 2))) * if i = 0 then y * w r θ ^ (L + 2) - rho * (x * w r θ ^ (L + 2)) else x * w r θ ^ (L + 2)) = r * w r θ ^ (2 * L + 3 + 1) * … -/ split_ifs <;> ring
  --> ⊢ (r * w r θ ^ (K + 1) * tri (2 * W + 12) fun n m => T i n m * (r ^ n * (r ^ 4 * t θ) ^ m)) = …
  · simp only [tri, one_mul, Finset.mul_sum]
    --> ⊢ ∑ x ∈ Finset.range (2 * W + 12), ∑ i_1 ∈ Finset.range (2 * W + 12 - 2 * x), r * w r θ ^ (K + 1) * (T i i_1 x * (r ^ i_1 * (r ^ 4 * t θ) ^ x)) = ∑ x ∈ Finset.range (2 * W + 12), ∑ i_1 ∈ Finset.range (2 * W + 12 - 2 * x), T i i_1 x * φ (i_1 + 1) x (K + 1) r θ
    exact Finset.sum_congr rfl fun m _ => Finset.sum_congr rfl fun n _ => by unfold φ; /-> m : ℕ;  x✝¹ : m ∈ Finset.range (2 * W + 12);  n : ℕ;  x✝ : n ∈ Finset.range (2 * W + 12 - 2 * m)  ⊢ r * w r θ ^ (K + 1) * (T i n m * (r ^ n * (r ^ 4 * t θ) ^ m)) = T i n m * (r ^ (n + 1) * (r ^ 4 * t θ) ^ m * w r θ ^ (K + 1)) -/ ring

theorem bounds {σ ρ r₀ a d c j : ℝ} (hc : Comparison σ ρ r₀ a d c j) (hσ : σ = s) (hρ : ρ = rho)
    (hF : Facts) : Claim lower ∧ ¬Claim upper := by
  subst hσ hρ
  --> hc : Comparison s rho r₀ a d c j
  have hs : s = tilt := by norm_num [s, tilt]
  obtain ⟨ψ, hψ, hH⟩ := image_trial
  --> ψ : State;  hψ : ψ.f = trial;  hH : Acts s ψ Htrial
  obtain ⟨g, hg, -⟩ := image_φ 0 0 6 (by decide) (by decide)
  --> g : State;  hg : g.f = φ 0 0 6
  have i0 := integrand 0
  --> i0 : HasJ (fun r θ => r * ((Htrial r θ - (if 0 = 0 then lower else upper) * trial r θ) * if 0 = 0 then Htrial r θ - rho * trial r θ else trial r θ)) (tri (2 * W + 12) fun n m => T 0 n m * M n m (K + 1))
  have i1 := integrand 1
  --> i1 : HasJ (fun r θ => r * ((Htrial r θ - (if 1 = 0 then lower else upper) * trial r θ) * if 1 = 0 then Htrial r θ - rho * trial r θ else trial r θ)) (tri (2 * W + 12) fun n m => T 1 n m * M n m (K + 1))
  simp only [one_ne_zero, if_true, if_false, ← hψ] at i0 i1
  --> i0 : HasJ (fun r θ => r * ((Htrial r θ - lower * ψ.f r θ) * (Htrial r θ - rho * ψ.f r θ))) …
  --> i1 : HasJ (fun r θ => r * ((Htrial r θ - upper * ψ.f r θ) * ψ.f r θ)) …
  have hR : Q s upper ψ < 0 := by
    rw [(hasJ_Q ..).eq (i1.add 1 (hH.weak ψ)) fun r θ _ => by unfold density; /-> r θ : ℝ;  x✝ : 0 < r  ⊢ r * (ψ.a r θ ^ 2 + ψ.b r θ ^ 2 + (r ^ 4 * t θ - s * r - upper) * ψ.f r θ ^ 2) = r * ((Htrial r θ - upper * ψ.f r θ) * ψ.f r θ) + 1 * (r * (ψ.a r θ * ψ.a r θ + ψ.b r θ * ψ.b r θ + ψ.f r θ * ((r ^ 4 * t θ - s * r) * ψ.f r θ - Htrial r θ))) -/ ring]
    --> ⊢ (tri (2 * W + 12) fun n m => T 1 n m * M n m (K + 1)) + 1 * 0 < 0
    linarith [negative hF 1 one_lt_two]
  refine ⟨claim_of_symm g (fun r => by simp [hg, φ, w, t])
    (fun r θ => by simpa [hg, φ] using pow_pos (w_pos r θ) 6) (hs ▸ ?_), fun h => ?_⟩
  --> ⊢ ∀ (u : State), u.Symm → 0 ≤ Q s lower u
  · exact temple hc (fun r => by simp [hψ, trial, φ, w, t]) hH (by norm_num [lower, rho])
      (by norm_num [upper, rho]) i0 (negative hF 0 two_pos).le hR
  --> h : Claim upper  ⊢ False
  refine hR.not_ge (hs ▸ nonneg_of_claim ψ (fun r q => (D r q)⁻¹ ^ L * terms fun n m => r ^ n * q ^ m)
    (hψ ▸ trial_eq) (fun a b ha hb h0 => ?_) h)
  --> hc : Comparison s rho r₀ a✝ d c j;  a b : Space → ℝ;  ha : ContDiff ℝ (↑⊤) a;  hb : ContDiff ℝ (↑⊤) b
  --> h0 : ∀ (x : Space), 0 ≤ b x
  --> ⊢ ContDiff ℝ ↑⊤ fun x => (D (a x) (b x))⁻¹ ^ L * terms fun n m => a x ^ n * b x ^ m
  exact ((ContDiff.inv (by unfold D; fun_prop) fun x => (D_pos _ (h0 x)).ne').pow L).mul
    (by unfold terms tri; /-> ⊢ ContDiff ℝ ↑⊤ fun x => ∑ m ∈ Finset.range W, ∑ n ∈ Finset.range (W - 2 * m), (fun n m => P n m * (fun n m => a x ^ n * b x ^ m) n m) n m -/ fun_prop)

/-- The two inequalities behind `ρ`. Each numerator is visibly positive. -/
lemma comparison : Comparison (0.25) (2.24) 1.44 3.45 4.77 1.6 4 where
  node := by norm_num
  pole := by norm_num
  mean r hr := le_of_le_of_eq (b :=
    (6.206 * ((r - 5.706) ^ 2 + 0.0985) * (r + 1.869) * ((r - 1.921) ^ 2 + 0.02097) * (r + 0.6511) * (r + 0.0002587) +
      0.00059958761933216344837652592 + 2.192152165196116821089518 * r + 1.6021462899468296052075 * r ^ 2 + 3.0829270841958468735 * r ^ 3 + 0.2294660823808917 * r ^ 4 + 0.62664132812558 * r ^ 5 + 0.1958579078 * r ^ 6 + 0.0148 * r ^ 7) /
      (8.2944 * r * (r + 4.77) ^ 2 * (8 + r ^ 3))) (by positivity)
    (by unfold slant; field_simp; ring)
  rest r hr := le_of_le_of_eq (b :=
    (0.74 * ((r - 1.25) ^ 2 + 9.01) * (r + 1.72) * ((r - 2.9) ^ 2 + 0.0551) * r +
      1.2878750622 * r + 0.356700985 * r ^ 2 + 0.35094772 * r ^ 3 + 0.146416 * r ^ 4 + 0.0692 * r ^ 5 + 0.01 * r ^ 6) /
      (r ^ 2 * (8 + r ^ 3))) (by positivity) (by field_simp; /-> ⊢ r * (0.74 * ((r - 1.25) ^ 2 + 9.01) * (r + 1.72) * ((r - 2.9) ^ 2 + 551e-4) + 1.2878750622 + r * 0.356700985 + r ^ 2 * 0.35094772 + r ^ 3 * 0.146416 + r ^ 4 * 692e-4 + r ^ 5 * 1e-2) = r ^ 6 + 128 - r ^ 3 * (8 + r ^ 3) * 0.25 - r ^ 2 * (8 + r ^ 3) * 2.24 - (8 + r ^ 3) * (r * 1.6 - 4) ^ 2 + r * (8 + r ^ 3) * 1.6 -/ ring)

end Hand
end

theorem main : Facts → Claim (0.82729489367733695) ∧ ¬Claim (0.82729489367735553) :=
  Hand.bounds Hand.comparison (by norm_num [Numerics.s]) (by norm_num [Numerics.rho])
```
